# Effect of the nuclear size in C₂H₇NO: bounds proved in Lean

## Problem

I want rigorous lower and upper bounds on the rise in the ground-state energy of the molecule C₂H₇NO (SMILES COCN) when its oxygen nucleus at (-0.901, 0.94, 0) is a uniformly charged ball of radius 0.0000571 bohr instead of a point, in hartree. The Hamiltonian is the nonrelativistic Coulomb one, with fixed nuclei. The Lean file below gives their positions in bohr. No other nucleus changes from a point. Each energy is the infimum over states of every spin.

## Result

The exact value is between 0 and 0.00001614734001.

## The claim in Lean 4

```lean
import Mathlib

open MeasureTheory

abbrev Space := EuclideanSpace ℝ (Fin 3)

/-- `N` quantum particles: their masses, their potential energy, and a condition on their wave function. -/
structure Particles (N : ℕ) where
  mass : Fin N → ℝ
  potential : (Fin N → Space) → ℝ
  Allowed : ((Fin N → Space) → ℝ) → Prop

def Particles.IsState {N : ℕ} (S : Particles N) (ψ : (Fin N → Space) → ℝ) : Prop :=
  ContDiff ℝ (⊤ : ℕ∞) ψ ∧ HasCompactSupport ψ ∧ S.Allowed ψ ∧ ∫ x, ψ x ^ 2 = 1

noncomputable def kinetic {N : ℕ} (mass : Fin N → ℝ) (ψ : (Fin N → Space) → ℝ)
    (x : Fin N → Space) : ℝ :=
  ∑ i, ∑ k, fderiv ℝ ψ x (Pi.single i (EuclideanSpace.single k 1)) ^ 2 / (2 * mass i)

noncomputable def Particles.energy {N : ℕ} (S : Particles N) (ψ : (Fin N → Space) → ℝ) : ℝ :=
  ∫ x, (kinetic S.mass ψ x + S.potential x * ψ x ^ 2)

noncomputable def Particles.groundEnergy {N : ℕ} (S : Particles N) : ℝ :=
  sInf (S.energy '' {ψ | S.IsState ψ})

/-- The Pauli principle for electrons, of which the first `up` have spin up and the rest spin down. -/
def Pauli {N : ℕ} (up : ℕ) (ψ : (Fin N → Space) → ℝ) : Prop :=
  ∀ i j : Fin N, i ≠ j → (i.val < up ↔ j.val < up) → ∀ x, ψ (x ∘ Equiv.swap i j) = -ψ x

/-- The Coulomb energy of electrons at `x`, among nuclei given as (charge, position). -/
noncomputable def coulomb {N : ℕ} (nuclei : List (ℝ × Space)) (x : Fin N → Space) : ℝ :=
  ∑ i, ((∑ j ∈ Finset.Iio i, 1 / ‖x i - x j‖) - (nuclei.map fun n => n.1 / ‖x i - n.2‖).sum)

/-- The Coulomb repulsion of the nuclei, with each pair counted once. -/
noncomputable def nuclearRepulsion : List (ℝ × Space) → ℝ
  | [] => 0
  | n :: rest => (rest.map fun m => n.1 * m.1 / ‖n.2 - m.2‖).sum + nuclearRepulsion rest

/-- `N` electrons, `up` of them with spin up, among fixed nuclei. -/
noncomputable def molecule (N up : ℕ) (nuclei : List (ℝ × Space)) : Particles N where
  mass _ := 1
  potential x := coulomb nuclei x + nuclearRepulsion nuclei
  Allowed := Pauli up

/-- The same particles, with a further condition on their wave function. -/
def Particles.restrict {N : ℕ} (S : Particles N) (P : ((Fin N → Space) → ℝ) → Prop) : Particles N :=
  { S with Allowed := fun ψ => S.Allowed ψ ∧ P ψ }

/-- The same particles, with `V` added to their potential energy. -/
def Particles.perturb {N : ℕ} (S : Particles N) (V : (Fin N → Space) → ℝ) : Particles N :=
  { S with potential := fun x => S.potential x + V x }

/-- The energy levels, by the min-max principle. They are counted from 0, with multiplicity. -/
noncomputable def Particles.level {N : ℕ} (S : Particles N) (k : ℕ) : ℝ :=
  sInf {E | ∃ ψ : Fin (k + 1) → (Fin N → Space) → ℝ, ∀ c : Fin (k + 1) → ℝ, ∑ a, c a ^ 2 = 1 →
    S.IsState (∑ a, c a • ψ a) ∧ S.energy (∑ a, c a • ψ a) ≤ E}

noncomputable def mean {N : ℕ} (f ψ : (Fin N → Space) → ℝ) : ℝ :=
  ∫ x, f x * ψ x ^ 2

/-- The value of `A` in the ground state, or its least value if there are several: the lower limit of
`A ψ` as the energy of `ψ` tends to the lowest. -/
noncomputable def Particles.groundValue {N : ℕ} (S : Particles N) (A : ((Fin N → Space) → ℝ) → ℝ) : ℝ :=
  sSup {a | ∃ ε > 0, ∀ ψ, S.IsState ψ → S.energy ψ ≤ S.groundEnergy + ε → a ≤ A ψ}

/-- The change in the energy of electrons at `x` when a point charge `Z` at `p` is spread evenly over a
ball of radius `a`. -/
noncomputable def spreadCharge {N : ℕ} (Z : ℝ) (p : Space) (a : ℝ) (x : Fin N → Space) : ℝ :=
  ∑ i, if ‖x i - p‖ < a then Z / ‖x i - p‖ - Z * (3 * a ^ 2 - ‖x i - p‖ ^ 2) / (2 * a ^ 3) else 0

noncomputable def nuclei : List (ℝ × Space) :=
  [(6, !₂[-3.357, -0.052, 0]), (8, !₂[-0.901, 0.94, 0]), (6, !₂[1.013, -0.947, 0]),
   (7, !₂[3.473, 0.157, 0]), (1, !₂[-3.697, -1.213, 1.684]), (1, !₂[-3.697, -1.213, -1.684]),
   (1, !₂[-4.641, 1.554, 0]), (1, !₂[0.808, -2.147, -1.69]), (1, !₂[0.808, -2.147, 1.69]),
   (1, !₂[3.689, 1.27, 1.546]), (1, !₂[3.689, 1.27, -1.546])]

noncomputable def quantity : ℝ :=
  ((molecule 34 17 nuclei).perturb (spreadCharge 8 !₂[-0.901, 0.94, 0] 0.0000571)).groundEnergy
    - (molecule 34 17 nuclei).groundEnergy

def Claim (bound : ℝ) : Prop :=
  bound ≤ quantity
```

## Numerical facts

These assertions were checked in ball arithmetic. The proof assumes them, as the proposition `Facts` about exact real numbers, with their definitions in the namespace `Numerics`. A body of `...` stands for an array in the certificate.

```python
def dims(i: Nat) -> Nat: ...
NB = dims(0)
K = dims(1)
NH = dims(2)
NN = NB*512
def par(i: Nat) -> Real: ...
def rb(j: Nat) -> Real: ...
def co(c: Nat, j: Nat, d: Nat) -> Real: ...
def bl(c: Nat, j: Nat) -> Real: ...
def sg(j: Nat, a: Nat) -> Real: ...
def hh(l: Nat, m: Nat, j: Nat) -> Real: ...
def vv(m: Nat) -> Real: ...
def th(a: Nat) -> Real: ...
def al0(a: Nat) -> Real: ...
def al(a: Nat) -> Real:
    return al0(a if a<201 else (a-201)*8)
def zero(i: Nat) -> Real:
    return 0
O = zero(0)
eta = par(0)
mu = par(1)
kap = par(2)
@table(NN+1)
def rr(i: Nat) -> Real:
    return rb(i//512)+(rb(i//512+1)-rb(i//512))*(i%512)/512
@table(NN+1)
def ss(i: Nat) -> Real:
    return rr(i)**2
def poly(c: Nat, j: Nat, xx: Real) -> Real:
    return co(c,j,0)+xx*(co(c,j,1)+xx*(co(c,j,2)+xx*(co(c,j,3)+xx*(co(c,j,4)+xx*co(c,j,5)))))
@table(4+2*K+K*(K+1)//2,NN+1)
def yy(c: Nat, i: Nat) -> Real:
    return 0 if i==NN else (co(c,i//512,6) if i%512==0 else poly(c,i//512,(i%512)/512))
def mm(k: Nat, l: Nat, i: Nat) -> Real:
    return (1 if k==l else 0)+yy(4+2*K+(k*(k+1)//2+l if l<k else l*(l+1)//2+k),i)
def p2M(i: Nat) -> Real:
    return ((yy(0,i)+yy(0,i+1))/2)
def p2R(i: Nat) -> Real:
    return (abs(yy(0,i)-yy(0,i+1))/2)
def w1M(i: Nat) -> Real:
    return ((yy(1,i)+yy(1,i+1))/2)
def w1R(i: Nat) -> Real:
    return (abs(yy(1,i)-yy(1,i+1))/2)
@table(NN)
def p1NM(k: Nat) -> Real:
    return 0 if k==0 else p1NM(k-1)-(ss(NN-k+1)-ss(NN-k))*p2M(NN-k)
@table(NN)
def p1NR(k: Nat) -> Real:
    return 0 if k==0 else p1NR(k-1)+(ss(NN-k+1)-ss(NN-k))*p2R(NN-k)
@table(NN)
def p1M(i: Nat) -> Real:
    return p1NM(NN-(i+1))-(ss(i+1)-ss(i))*p2M(i)/2
@table(NN)
def p1R(i: Nat) -> Real:
    return p1NR(NN-(i+1))+(ss(i+1)-ss(i))*(p2R(i)+abs(p2M(i))/2)
@table(NN)
def p0NM(k: Nat) -> Real:
    return 0 if k==0 else p0NM(k-1)-(ss(NN-k+1)-ss(NN-k))*p1M(NN-k)
@table(NN)
def p0NR(k: Nat) -> Real:
    return 0 if k==0 else p0NR(k-1)+(ss(NN-k+1)-ss(NN-k))*p1R(NN-k)
@table(NN)
def p0M(i: Nat) -> Real:
    return p0NM(NN-(i+1))-(ss(i+1)-ss(i))*p1M(i)/2
@table(NN)
def p0R(i: Nat) -> Real:
    return p0NR(NN-(i+1))+(ss(i+1)-ss(i))*(p1R(i)+abs(p1M(i))/2)
@table(NN)
def w0NM(k: Nat) -> Real:
    return 0 if k==0 else w0NM(k-1)-(ss(NN-k+1)-ss(NN-k))*w1M(NN-k)
@table(NN)
def w0NR(k: Nat) -> Real:
    return 0 if k==0 else w0NR(k-1)+(ss(NN-k+1)-ss(NN-k))*w1R(NN-k)
@table(NN)
def w0M(i: Nat) -> Real:
    return w0NM(NN-(i+1))-(ss(i+1)-ss(i))*w1M(i)/2
@table(NN)
def w0R(i: Nat) -> Real:
    return w0NR(NN-(i+1))+(ss(i+1)-ss(i))*(w1R(i)+abs(w1M(i))/2)
@table(NN)
def xM(i: Nat) -> Real:
    return ((rr(i)+rr(i+1))/2)
@table(NN)
def xR(i: Nat) -> Real:
    return (abs(rr(i)-rr(i+1))/2)
@table(NN)
def sM(i: Nat) -> Real:
    return ((ss(i)+ss(i+1))/2)
@table(NN)
def sR(i: Nat) -> Real:
    return (abs(ss(i)-ss(i+1))/2)
def cbM(i: Nat) -> Real:
    return ((p0M(i)+((0.5)*w0M(i)))+(eta/4))
def cbR(i: Nat) -> Real:
    return ((p0R(i)+((abs((0.5))+O)*w0R(i)+O*abs(w0M(i))))+O)
@table(NN)
def cAM(i: Nat) -> Real:
    return (((p0M(i)+((0.5)*w0M(i)))+(eta/4))+(((2)*sM(i))*p1M(i)))
@table(NN)
def cAR(i: Nat) -> Real:
    return (((p0R(i)+((abs((0.5))+O)*w0R(i)+O*abs(w0M(i))))+O)+((abs(((2)*sM(i)))+((abs((2))+O)*sR(i)+O*abs(sM(i))))*p1R(i)+((abs((2))+O)*sR(i)+O*abs(sM(i)))*abs(p1M(i))))
@table(NN)
def cBM(i: Nat) -> Real:
    return (sM(i)*((((5)*p1M(i))+(((2)*sM(i))*p2M(i)))+w1M(i)))
@table(NN)
def cBR(i: Nat) -> Real:
    return ((abs(sM(i))+sR(i))*((((abs((5))+O)*p1R(i)+O*abs(p1M(i)))+((abs(((2)*sM(i)))+((abs((2))+O)*sR(i)+O*abs(sM(i))))*p2R(i)+((abs((2))+O)*sR(i)+O*abs(sM(i)))*abs(p2M(i))))+w1R(i))+sR(i)*abs(((((5)*p1M(i))+(((2)*sM(i))*p2M(i)))+w1M(i))))
def ffM(i: Nat) -> Real:
    return (xM(i)*p0M(i))
def ffR(i: Nat) -> Real:
    return ((abs(xM(i))+xR(i))*p0R(i)+xR(i)*abs(p0M(i)))
@table(NN)
def frl(i: Nat) -> Real:
    return (p0M(i)+(((2)*sM(i))*p1M(i)))-(p0R(i)+((abs(((2)*sM(i)))+((abs((2))+O)*sR(i)+O*abs(sM(i))))*p1R(i)+((abs((2))+O)*sR(i)+O*abs(sM(i)))*abs(p1M(i))))
def vhi(i: Nat) -> Real:
    return ((((xM(i)*(xM(i)-(0.0000571)))*(xM(i)-(0.0000571)))*(xM(i)+(0.0001142)))*(4/0.0000571**3))+((abs((((xM(i)*(xM(i)-(0.0000571)))*(xM(i)-(0.0000571)))*(xM(i)+(0.0001142))))+((abs(((xM(i)*(xM(i)-(0.0000571)))*(xM(i)-(0.0000571))))+((abs((xM(i)*(xM(i)-(0.0000571))))+((abs(xM(i))+xR(i))*(xR(i)+O)+xR(i)*abs((xM(i)-(0.0000571)))))*(xR(i)+O)+((abs(xM(i))+xR(i))*(xR(i)+O)+xR(i)*abs((xM(i)-(0.0000571))))*abs((xM(i)-(0.0000571)))))*(xR(i)+O)+((abs((xM(i)*(xM(i)-(0.0000571))))+((abs(xM(i))+xR(i))*(xR(i)+O)+xR(i)*abs((xM(i)-(0.0000571)))))*(xR(i)+O)+((abs(xM(i))+xR(i))*(xR(i)+O)+xR(i)*abs((xM(i)-(0.0000571))))*abs((xM(i)-(0.0000571))))*abs((xM(i)+(0.0001142)))))*O+((abs(((xM(i)*(xM(i)-(0.0000571)))*(xM(i)-(0.0000571))))+((abs((xM(i)*(xM(i)-(0.0000571))))+((abs(xM(i))+xR(i))*(xR(i)+O)+xR(i)*abs((xM(i)-(0.0000571)))))*(xR(i)+O)+((abs(xM(i))+xR(i))*(xR(i)+O)+xR(i)*abs((xM(i)-(0.0000571))))*abs((xM(i)-(0.0000571)))))*(xR(i)+O)+((abs((xM(i)*(xM(i)-(0.0000571))))+((abs(xM(i))+xR(i))*(xR(i)+O)+xR(i)*abs((xM(i)-(0.0000571)))))*(xR(i)+O)+((abs(xM(i))+xR(i))*(xR(i)+O)+xR(i)*abs((xM(i)-(0.0000571))))*abs((xM(i)-(0.0000571))))*abs((xM(i)+(0.0001142))))*abs((4/0.0000571**3)))
def kk(l: Nat, j: Nat, k: Nat) -> Real:
    return sum(hh(l,m,j)*hh(l,m,k) for m in range(NH))
@table(NB)
def ee(j: Nat) -> Real:
    return sum(vv(m)*hh(0,m,j) for m in range(NH))-sum(kk(l,j,j) for l in range(5))/2
def cl0(i: Nat) -> Real:
    return ((sM(i)*(mu+ee(i//512)-bl(7,i//512)))-(((8)*xM(i))*(p0M(i)+w0M(i))))-(((abs(sM(i))+sR(i))*O+sR(i)*abs((mu+ee(i//512)-bl(7,i//512))))+((abs(((8)*xM(i)))+((abs((8))+O)*xR(i)+O*abs(xM(i))))*(p0R(i)+w0R(i))+((abs((8))+O)*xR(i)+O*abs(xM(i)))*abs((p0M(i)+w0M(i)))))
@table(NN)
def cl(i: Nat) -> Real:
    return cl0(i)-kap*(vhi(i) if rr(i)<0.0000571 else 0)
@table(NN+1)
def yC(i: Nat) -> Real:
    return min(cl(i-1),cl(i)) if i<NN else cl(i-1)
def gM(k: Nat, i: Nat) -> Real:
    return ((yy(4+k,i)+yy(4+k,i+1))/2)
def gR(k: Nat, i: Nat) -> Real:
    return (abs(yy(4+k,i)-yy(4+k,i+1))/2)
@table(K,NN)
def GM(k: Nat, i: Nat) -> Real:
    return (sM(i)*gM(k,i))
@table(K,NN)
def GR(k: Nat, i: Nat) -> Real:
    return ((abs(sM(i))+sR(i))*gR(k,i)+sR(i)*abs(gM(k,i)))
def sl(c: Nat, i: Nat) -> Real:
    return (yy(c,i+1)-yy(c,i))/(rr(i+1)-rr(i))
def m0M(i: Nat, a: Nat, b: Nat) -> Real:
    return (((mm(a,b,i+1)-mm(a,b,i))/(rr(i+1)-rr(i))) if b<K else ((((2)*(((yy(4+K+a,i)+yy(4+K+a,i+1))/2)+(xM(i)*(sl(4+K+a,i)))))+sum(((((mm(a,l,i)+mm(a,l,i+1))/2)+((mm(l,a,i)+mm(l,a,i+1))/2))*GM(l,i)) for l in range(K))) if b==K else ((2)*((yy(4+K+a,i)+yy(4+K+a,i+1))/2)))) if a<K else (0 if b<K else (((((((yC(i)+yC(i+1))/2)+((yy(2,i)+yy(2,i+1))/2))+(xM(i)*(sl(2,i))))+(((2)*xM(i))*sum((((yy(4+K+k,i)+yy(4+K+k,i+1))/2)*GM(k,i)) for k in range(K)))) if b==K else (cBM(i)+((2)*((yy(2,i)+yy(2,i+1))/2)))) if a==K else (0 if b==K else cAM(i))))
def m0R(i: Nat, a: Nat, b: Nat) -> Real:
    return (O if b<K else ((((abs((2))+O)*((abs(yy(4+K+a,i)-yy(4+K+a,i+1))/2)+((abs(xM(i))+xR(i))*O+xR(i)*abs((sl(4+K+a,i)))))+O*abs((((yy(4+K+a,i)+yy(4+K+a,i+1))/2)+(xM(i)*(sl(4+K+a,i))))))+sum(((abs((((mm(a,l,i)+mm(a,l,i+1))/2)+((mm(l,a,i)+mm(l,a,i+1))/2)))+((abs(mm(a,l,i)-mm(a,l,i+1))/2)+(abs(mm(l,a,i)-mm(l,a,i+1))/2)))*GR(l,i)+((abs(mm(a,l,i)-mm(a,l,i+1))/2)+(abs(mm(l,a,i)-mm(l,a,i+1))/2))*abs(GM(l,i))) for l in range(K))) if b==K else ((abs((2))+O)*(abs(yy(4+K+a,i)-yy(4+K+a,i+1))/2)+O*abs(((yy(4+K+a,i)+yy(4+K+a,i+1))/2))))) if a<K else (0 if b<K else ((((((abs(yC(i)-yC(i+1))/2)+(abs(yy(2,i)-yy(2,i+1))/2))+((abs(xM(i))+xR(i))*O+xR(i)*abs((sl(2,i)))))+((abs(((2)*xM(i)))+((abs((2))+O)*xR(i)+O*abs(xM(i))))*sum(((abs(((yy(4+K+k,i)+yy(4+K+k,i+1))/2))+(abs(yy(4+K+k,i)-yy(4+K+k,i+1))/2))*GR(k,i)+(abs(yy(4+K+k,i)-yy(4+K+k,i+1))/2)*abs(GM(k,i))) for k in range(K))+((abs((2))+O)*xR(i)+O*abs(xM(i)))*abs(sum((((yy(4+K+k,i)+yy(4+K+k,i+1))/2)*GM(k,i)) for k in range(K))))) if b==K else (cBR(i)+((abs((2))+O)*(abs(yy(2,i)-yy(2,i+1))/2)+O*abs(((yy(2,i)+yy(2,i+1))/2))))) if a==K else (0 if b==K else cAR(i))))
def b1M(i: Nat) -> Real:
    return (cBM(i)+((2)*((yy(3,i)+yy(3,i+1))/2)))
def b1R(i: Nat) -> Real:
    return (cBR(i)+((abs((2))+O)*(abs(yy(3,i)-yy(3,i+1))/2)+O*abs(((yy(3,i)+yy(3,i+1))/2))))
def c1(i: Nat) -> Real:
    return (((((yC(i)+yC(i+1))/2)+((2)*cbM(i)))+((yy(3,i)+yy(3,i+1))/2))+(xM(i)*(sl(3,i))))-((((abs(yC(i)-yC(i+1))/2)+((abs((2))+O)*cbR(i)+O*abs(cbM(i))))+(abs(yy(3,i)-yy(3,i+1))/2))+((abs(xM(i))+xR(i))*O+xR(i)*abs((sl(3,i)))))
def bad(x: Real) -> Nat:
    return 0 if 0<x else 1
@table(290)
def cc(a: Nat) -> Real:
    return 2*((a if a<257 else (a-257)*8)/256)**2
@table(289)
def L1M(a: Nat) -> Real:
    return ((1)-((cc(a)+cc(a+1))/2))
@table(289)
def L1R(a: Nat) -> Real:
    return (O+(abs(cc(a)-cc(a+1))/2))
@table(289)
def L2M(a: Nat) -> Real:
    return (((1.5)*(((1)-((cc(a)+cc(a+1))/2))*((1)-((cc(a)+cc(a+1))/2))))-(0.5))
@table(289)
def L2R(a: Nat) -> Real:
    return (((abs((1.5))+O)*((abs(((1)-((cc(a)+cc(a+1))/2)))+(O+(abs(cc(a)-cc(a+1))/2)))*(O+(abs(cc(a)-cc(a+1))/2))+(O+(abs(cc(a)-cc(a+1))/2))*abs(((1)-((cc(a)+cc(a+1))/2))))+O*abs((((1)-((cc(a)+cc(a+1))/2))*((1)-((cc(a)+cc(a+1))/2)))))+O)
@table(289)
def L3M(a: Nat) -> Real:
    return (((1)-((cc(a)+cc(a+1))/2))*(((2.5)*(((1)-((cc(a)+cc(a+1))/2))*((1)-((cc(a)+cc(a+1))/2))))-(1.5)))
@table(289)
def L3R(a: Nat) -> Real:
    return ((abs(((1)-((cc(a)+cc(a+1))/2)))+(O+(abs(cc(a)-cc(a+1))/2)))*(((abs((2.5))+O)*((abs(((1)-((cc(a)+cc(a+1))/2)))+(O+(abs(cc(a)-cc(a+1))/2)))*(O+(abs(cc(a)-cc(a+1))/2))+(O+(abs(cc(a)-cc(a+1))/2))*abs(((1)-((cc(a)+cc(a+1))/2))))+O*abs((((1)-((cc(a)+cc(a+1))/2))*((1)-((cc(a)+cc(a+1))/2)))))+O)+(O+(abs(cc(a)-cc(a+1))/2))*abs((((2.5)*(((1)-((cc(a)+cc(a+1))/2))*((1)-((cc(a)+cc(a+1))/2))))-(1.5))))
@table(289)
def L4M(a: Nat) -> Real:
    return (((((1)-((cc(a)+cc(a+1))/2))*((1)-((cc(a)+cc(a+1))/2)))*(((4.375)*(((1)-((cc(a)+cc(a+1))/2))*((1)-((cc(a)+cc(a+1))/2))))-(3.75)))+(0.375))
@table(289)
def L4R(a: Nat) -> Real:
    return (((abs((((1)-((cc(a)+cc(a+1))/2))*((1)-((cc(a)+cc(a+1))/2))))+((abs(((1)-((cc(a)+cc(a+1))/2)))+(O+(abs(cc(a)-cc(a+1))/2)))*(O+(abs(cc(a)-cc(a+1))/2))+(O+(abs(cc(a)-cc(a+1))/2))*abs(((1)-((cc(a)+cc(a+1))/2)))))*(((abs((4.375))+O)*((abs(((1)-((cc(a)+cc(a+1))/2)))+(O+(abs(cc(a)-cc(a+1))/2)))*(O+(abs(cc(a)-cc(a+1))/2))+(O+(abs(cc(a)-cc(a+1))/2))*abs(((1)-((cc(a)+cc(a+1))/2))))+O*abs((((1)-((cc(a)+cc(a+1))/2))*((1)-((cc(a)+cc(a+1))/2)))))+O)+((abs(((1)-((cc(a)+cc(a+1))/2)))+(O+(abs(cc(a)-cc(a+1))/2)))*(O+(abs(cc(a)-cc(a+1))/2))+(O+(abs(cc(a)-cc(a+1))/2))*abs(((1)-((cc(a)+cc(a+1))/2))))*abs((((4.375)*(((1)-((cc(a)+cc(a+1))/2))*((1)-((cc(a)+cc(a+1))/2))))-(3.75))))+O)
def rB(j: Nat) -> Real:
    return rr(j*512)
def dlo(j: Nat, k: Nat) -> Real:
    return max(0,rB(j)-rB(k+1))
def dhi(j: Nat, k: Nat) -> Real:
    return rB(j+1)-rB(k)
def df(j: Nat, k: Nat) -> Real:
    return (bl(4,j)-bl(5,j))-(bl(4,k)+bl(5,k))
def qq(j: Nat, k: Nat) -> Real:
    return bl(6,k) if j<k+9 else min(df(j,k)/dlo(j,k),df(j,k)/dhi(j,k))
def cellok(d0: Real, d1: Real, u0: Real, u1: Real, q: Real, ph: Real, w: Real, kv: Real) -> Real:
    W = w-sqrt(d1+2*u1)*max(kv,0)
    a = q+W
    b = ph+2*W
    return max(min(a,b),min(a*d0,a*d1)+min(b*u0,b*u1))
def pairok(j: Nat, k: Nat) -> Nat:
    d0 = dlo(j,k)**2
    d1 = dhi(j,k)**2
    r0 = rB(j)*rB(k)
    r1 = rB(j+1)*rB(k+1)
    q = qq(j,k)
    ph = (bl(0,j)-bl(1,j))+(bl(0,k)-bl(1,k))
    w = (bl(2,j)-bl(3,j))+(bl(2,k)-bl(3,k))+2*eta
    k0 = kk(0,j,k)
    k1 = kk(1,j,k)
    k2 = kk(2,j,k)
    k3 = kk(3,j,k)
    k4 = kk(4,j,k)
    return sum((0 if bad(cellok(d0,d1,r0*cc(257+a),r1*cc(257+a+1),q,ph,w,k0+(k1*L1M(257+a)+abs(k1)*L1R(257+a))+(k2*L2M(257+a)+abs(k2)*L2R(257+a))+(k3*L3M(257+a)+abs(k3)*L3R(257+a))+(k4*L4M(257+a)+abs(k4)*L4R(257+a))))==0 else sum(bad(cellok(d0,d1,r0*cc(8*a+t),r1*cc(8*a+t+1),q,ph,w,k0+(k1*L1M(8*a+t)+abs(k1)*L1R(8*a+t))+(k2*L2M(8*a+t)+abs(k2)*L2R(8*a+t))+(k3*L3M(8*a+t)+abs(k3)*L3R(8*a+t))+(k4*L4M(8*a+t)+abs(k4)*L4R(8*a+t)))) for t in range(8))) for a in range(32))
@table(10)
def nu0(b: Nat) -> Real:
    return 6 if b==0 else 6 if b==1 else 7 if b==2 else 1 if b==3 else 1 if b==4 else 1 if b==5 else 1 if b==6 else 1 if b==7 else 1 if b==8 else 1 if b==9 else O
@table(10)
def nu1(b: Nat) -> Real:
    return -2.456 if b==0 else 1.914 if b==1 else 4.374 if b==2 else -2.796 if b==3 else -2.796 if b==4 else -3.74 if b==5 else 1.709 if b==6 else 1.709 if b==7 else 4.59 if b==8 else 4.59 if b==9 else O
@table(10)
def nu2(b: Nat) -> Real:
    return -0.992 if b==0 else -1.887 if b==1 else -0.783 if b==2 else -2.153 if b==3 else -2.153 if b==4 else 0.614 if b==5 else -3.087 if b==6 else -3.087 if b==7 else 0.33 if b==8 else 0.33 if b==9 else O
@table(10)
def nu3(b: Nat) -> Real:
    return 0 if b==0 else 0 if b==1 else 0 if b==2 else 1.684 if b==3 else -1.684 if b==4 else 0 if b==5 else -1.69 if b==6 else 1.69 if b==7 else 1.546 if b==8 else -1.546 if b==9 else O
def ud(xm: Real, xr: Real, ym: Real, yr: Real, zm: Real, zr: Real, nx: Real, ny: Real, nz: Real) -> Real:
    t0 = xm-(nx)
    t1 = xr+O
    t2 = ym-(ny)
    t3 = yr+O
    t4 = zm-(nz)
    t5 = zr+O
    t6 = t0*t0
    t7 = (abs(t0)+t1)*t1+t1*abs(t0)
    t8 = t2*t2
    t9 = (abs(t2)+t3)*t3+t3*abs(t2)
    t10 = t6+t8
    t11 = t7+t9
    t12 = t4*t4
    t13 = (abs(t4)+t5)*t5+t5*abs(t4)
    t14 = t10+t12
    t15 = t11+t13
    return t14-t15
def uu(xm: Real, xr: Real, ym: Real, yr: Real, zm: Real, zr: Real, nx: Real, ny: Real, nz: Real, pm: Real, pr: Real, wm: Real, wr: Real) -> Real:
    t0 = xm-(nx)
    t1 = xr+O
    t2 = ym-(ny)
    t3 = yr+O
    t4 = zm-(nz)
    t5 = zr+O
    t6 = t0*t0
    t7 = (abs(t0)+t1)*t1+t1*abs(t0)
    t8 = t2*t2
    t9 = (abs(t2)+t3)*t3+t3*abs(t2)
    t10 = t6+t8
    t11 = t7+t9
    t12 = t4*t4
    t13 = (abs(t4)+t5)*t5+t5*abs(t4)
    t14 = t10+t12
    t15 = t11+t13
    t16 = 1/sqrt(t14+t15)
    t17 = 1/sqrt(t14-t15)
    t18 = (t16+t17)/2
    t19 = abs(t16-t17)/2
    t20 = t0*xm
    t21 = (abs(t0)+t1)*xr+t1*abs(xm)
    t22 = t2*ym
    t23 = (abs(t2)+t3)*yr+t3*abs(ym)
    t24 = t20+t22
    t25 = t21+t23
    t26 = t4*zm
    t27 = (abs(t4)+t5)*zr+t5*abs(zm)
    t28 = t24+t26
    t29 = t25+t27
    t30 = pm*t28
    t31 = (abs(pm)+pr)*t29+pr*abs(t28)
    t32 = t30*t18
    t33 = (abs(t30)+t31)*t19+t31*abs(t18)
    t34 = t32*t18
    t35 = (abs(t32)+t33)*t19+t33*abs(t18)
    t36 = wm+t34
    t37 = wr+t35
    t38 = t18*t36
    t39 = (abs(t18)+t19)*t37+t19*abs(t36)
    return t38+t39
@table(40)
def sthM(a: Nat) -> Real:
    return sin(((th(a)+th(a+1))/2))
@table(40)
def sthR(a: Nat) -> Real:
    return (abs(th(a)-th(a+1))/2)*(abs(cos(((th(a)+th(a+1))/2)))+(abs(th(a)-th(a+1))/2))
@table(40)
def cthM(a: Nat) -> Real:
    return cos(((th(a)+th(a+1))/2))
@table(40)
def cthR(a: Nat) -> Real:
    return (abs(th(a)-th(a+1))/2)
@table(226)
def salM(b: Nat) -> Real:
    return sin(((al(b)+al(b+1))/2))
@table(226)
def salR(b: Nat) -> Real:
    return (abs(al(b)-al(b+1))/2)*(abs(cos(((al(b)+al(b+1))/2)))+(abs(al(b)-al(b+1))/2))
@table(226)
def calM(b: Nat) -> Real:
    return cos(((al(b)+al(b+1))/2))
@table(226)
def calR(b: Nat) -> Real:
    return (abs(al(b)-al(b+1))/2)
@table(40,226)
def oxM(a: Nat, b: Nat) -> Real:
    return (sthM(a)*calM(b))
@table(40,226)
def oxR(a: Nat, b: Nat) -> Real:
    return ((abs(sthM(a))+sthR(a))*calR(b)+sthR(a)*abs(calM(b)))
@table(40,226)
def oyM(a: Nat, b: Nat) -> Real:
    return (sthM(a)*salM(b))
@table(40,226)
def oyR(a: Nat, b: Nat) -> Real:
    return ((abs(sthM(a))+sthR(a))*salR(b)+sthR(a)*abs(salM(b)))
@table(NB)
def rBM(j: Nat) -> Real:
    return ((rB(j)+rB(j+1))/2)
@table(NB)
def rBR(j: Nat) -> Real:
    return (abs(rB(j)-rB(j+1))/2)
def nucok(j: Nat, xm: Real, xr: Real, ym: Real, yr: Real, zm: Real, zr: Real) -> Nat:
    return bad(bl(7,j)-sum(nu0(b)*uu(xm,xr,ym,yr,zm,zr,nu1(b),nu2(b),nu3(b),bl(0,j),bl(1,j),bl(2,j),bl(3,j)) for b in range(10))) if sum(bad(ud(xm,xr,ym,yr,zm,zr,nu1(b),nu2(b),nu3(b))) for b in range(10))==0 else 1
def nk(j: Nat, a: Nat, b: Nat) -> Nat:
    return nucok(j,(rBM(j)*oxM(a,b)),((abs(rBM(j))+rBR(j))*oxR(a,b)+rBR(j)*abs(oxM(a,b))),(rBM(j)*oyM(a,b)),((abs(rBM(j))+rBR(j))*oyR(a,b)+rBR(j)*abs(oyM(a,b))),(rBM(j)*cthM(a)),((abs(rBM(j))+rBR(j))*cthR(a)+rBR(j)*abs(cthM(a))))
assert rr(0)==0 and 0<NB and rr(NN)<2.6 and 0<eta and 0<mu and 0<kap and th(0)<=0 and pi<=th(40) and al(0)<=-pi and pi<=al(200)
assert all(rr(i)<rr(i+1) for i in range(NN))
assert all(abs(p0M(i)-bl(0,i//512))+p0R(i)<=bl(1,i//512) and abs(w0M(i)-bl(2,i//512))+w0R(i)<=bl(3,i//512) and abs(ffM(i)-bl(4,i//512))+ffR(i)<=bl(5,i//512) for i in range(NN))
assert all(all(bl(6,i//512-t)<=frl(i) for t in range(9)) for i in range(NN))
assert all(0<=w0M(i)-w0R(i)+eta and (abs(p0M(i))+p0R(i))*rr(i+1)<=(w0M(i)-w0R(i)+eta)*(rr(NN)-rr(i+1)) and 0<=cbM(i)-cbR(i) for i in range(NN))
assert show(34*mu+sum(vv(m)**2 for m in range(NH))/2+39304*eta+sum(2*sum((rr(i+1)-rr(i))*(ss(i+1)*(abs(gM(k,i))+gR(k,i))**2) for i in range(NN)) for k in range(K)))<=kap*0.000016147340
assert all(0<cAM(i)-cAR(i) and (abs(b1M(i))+b1R(i))**2<=4*(cAM(i)-cAR(i))*c1(i) for i in range(NN))
assert all(all(0<sg(i//512,a) for a in range(K+2)) and psd(K+2,lambda a,b: m0M(i,a,b)-(sum((m0R(i,a,c)+m0R(i,c,a))*sg(i//512,c) for c in range(K+2))/(2*sg(i//512,a)) if a==b else 0)) for i in range(NN))
assert all(pairok(j,k)==0 for j in range(NB) for k in range(j+1))
assert all(sum((0 if nk(j,a,201+b)==0 else sum(nk(j,a,8*b+t) for t in range(8))) for b in range(25))==0 for j in range(NB) for a in range(40))
assert 0.0000571<=rr(NN)
```

The certificate's arrays, by value or by size: dims = [2347, 7, 22]; par = [2e-05, 0.10179027721615959, 191693682.696348]; rb: 2349; co: 46 × 2347 × 7; bl: 8 × 2347; sg: 2347 × 9; hh: 5 × 22 × 2347; vv: 22; th: 41; al0: 201.

The calls to `show` printed:

```text
[3080.049874735178033587073 +/- 3.22e-22]
```

## Proof

Comments that start with `-->` or `/->` are Lean's own output: what is new in the first goal and its hypotheses before the next tactic, apart from very long entries. In them, … is a subterm that hasn't changed since that goal or hypothesis was last shown.

```lean
section
open MeasureTheory Set Real Filter Topology
open scoped RealInnerProductSpace
set_option maxHeartbeats 1000000
noncomputable section

structure Av (Y : Type) [TopologicalSpace Y] where
  K : Set Y
  w : Y → ℝ
  hK : IsCompact K
  hw : Continuous w
  pos : ∀ y ∈ K, 0 ≤ w y
section
variable {Y : Type} [MetricSpace Y] [ProperSpace Y] [MeasureSpace Y] [BorelSpace Y] [IsLocallyFiniteMeasure (volume : Measure Y)] (S : Av Y)
def Av.I (f : Y → ℝ) : ℝ := ∫ y in S.K, S.w y * f y
lemma Av.int {f : Y → ℝ} (h : Continuous f) : IntegrableOn (fun y => S.w y * f y) S.K :=
  (S.hw.mul h).continuousOn.integrableOn_compact S.hK
lemma Av.add {f g : Y → ℝ} (h : Continuous f) (k : Continuous g) : S.I (fun y => f y + g y) = S.I f + S.I g := by
  simp only [Av.I, mul_add]; /-> ⊢ ∫ (y : Y) in S.K, S.w y * f y + S.w y * g y = (∫ (y : Y) in S.K, S.w y * f y) + ∫ (y : Y) in S.K, S.w y * g y -/ exact integral_add (S.int h) (S.int k)
lemma Av.mul (c : ℝ) (f : Y → ℝ) : S.I (fun y => c * f y) = c * S.I f := by
  simp only [Av.I, mul_left_comm _ c, integral_const_mul]
lemma Av.mono {f g : Y → ℝ} (h : Continuous f) (k : Continuous g) (l : ∀ y ∈ S.K, f y ≤ g y) : S.I f ≤ S.I g :=
  setIntegral_mono_on (S.int h) (S.int k) S.hK.measurableSet fun y hy => mul_le_mul_of_nonneg_left (l y hy) (S.pos y hy)
lemma Av.nn {f : Y → ℝ} (l : ∀ y, 0 ≤ f y) : 0 ≤ S.I f :=
  setIntegral_nonneg S.hK.measurableSet fun y hy => mul_nonneg (S.pos y hy) (l y)
@[fun_prop] lemma Av.cont {f : ℝ → Y → ℝ} (h : Continuous fun p : ℝ × Y => f p.1 p.2) : Continuous fun r => S.I (f r) :=
  continuous_parametric_integral_of_continuous (f := fun r y => S.w y * f r y) ((S.hw.comp continuous_snd).mul h) S.hK
lemma Av.swap {f : ℝ → Y → ℝ} (h : Continuous fun p : ℝ × Y => f p.1 p.2) (a b : ℝ) :
    ∫ r in a..b, S.I (f r) = S.I fun y => ∫ r in a..b, f r y := by
  wlog l : a ≤ b
  --> this : ∀ {Y : Type} [inst : MetricSpace Y] [ProperSpace Y] [inst_2 : MeasureSpace Y] [BorelSpace Y] [IsLocallyFiniteMeasure volume] (S : Av Y) {f : ℝ → Y → ℝ}, (Continuous fun p => f p.1 p.2) → ∀ (a b : ℝ), a ≤ b → ∫ (r : ℝ) in a..b, S.I (f r) = S.I fun y => ∫ (r : ℝ) in a..b, f r y
  --> l : ¬a ≤ b
  · have := this S h b a (by linarith)
    --> this : ∫ (r : ℝ) in b..a, S.I (f r) = S.I fun y => ∫ (r : ℝ) in b..a, f r y
    simp only [intervalIntegral.integral_symm b a, this]
    --> ⊢ (-S.I fun y => ∫ (r : ℝ) in b..a, f r y) = S.I fun y => -∫ (r : ℝ) in b..a, f r y
    simp [Av.I, integral_neg]
  --> S✝ : Av Y✝;  l : a ≤ b
  simp only [intervalIntegral.integral_of_le l, ← integral_Icc_eq_integral_Ioc, Av.I, ← integral_const_mul]
  --> ⊢ ∫ (r : ℝ) in Icc a b, ∫ (y : Y) in S.K, S.w y * f r y ∂volume = ∫ (y : Y) in S.K, ∫ (a : ℝ) in Icc a b, S.w y * f a y ∂volume
  apply integral_integral_swap
  --> ⊢ Integrable (Function.uncurry fun x y => S.w y * f x y) ((volume.restrict (Icc a b)).prod (volume.restrict S.K))
  rw [Measure.prod_restrict]
  --> ⊢ Integrable (Function.uncurry fun x y => S.w y * f x y) ((volume.prod volume).restrict (Icc a b ×ˢ S.K))
  exact ((S.hw.comp continuous_snd).mul h).continuousOn.integrableOn_compact (isCompact_Icc.prod S.hK)
lemma Av.der {f g : ℝ → Y → ℝ} (h : Continuous fun p : ℝ × Y => f p.1 p.2) (k : Continuous fun p : ℝ × Y => g p.1 p.2)
    (d : ∀ r y, HasDerivAt (f · y) (g r y) r) (r : ℝ) : HasDerivAt (fun r => S.I (f r)) (S.I (g r)) r := by
  have e : (fun r => S.I (f r)) = fun r => S.I (f 0) + ∫ t in (0:ℝ)..r, S.I (g t) := by
    ext r
    --> ⊢ S.I (f r) = S.I (f 0) + ∫ (t : ℝ) in 0..r, S.I (g t)
    have : ∀ y, ∫ t in (0:ℝ)..r, g t y = f r y - f 0 y := fun y =>
      intervalIntegral.integral_eq_sub_of_hasDerivAt (fun t _ => d t y) (Continuous.intervalIntegrable (by fun_prop) _ _)
    simp only [S.swap k, this]
    --> ⊢ S.I (f r) = S.I (f 0) + S.I fun y => f r y - f 0 y
    rw [← S.add (by fun_prop) (by fun_prop)]; /-> ⊢ S.I (f r) = S.I fun y => f 0 y + (f r y - f 0 y) -/ simp
  rw [e]; /-> ⊢ HasDerivAt (fun r => S.I (f 0) + ∫ (t : ℝ) in 0..r, S.I (g t)) (S.I (g r)) r -/ exact ((S.cont k).integral_hasStrictDerivAt 0 r).hasDerivAt.const_add _
lemma Av.quad (o : ∀ c, S.I (fun _ => c) = c) {f g : Y → ℝ} (h : Continuous f) (k : Continuous g) :
    S.I (fun y => (f y - S.I f) * (g y - S.I g)) = S.I (fun y => f y * g y) - S.I f * S.I g := by
  have : ∀ y, (f y - S.I f) * (g y - S.I g) = f y * g y + (-S.I f) * g y + (-S.I g) * f y + S.I f * S.I g := fun y => by ring
  simp (disch := fun_prop) only [this, S.add, S.mul, o]; /-> ⊢ (S.I fun y => f y * g y) + -S.I f * S.I g + -S.I g * S.I f + S.I f * S.I g = … -/ ring
lemma Av.var (o : ∀ c, S.I (fun _ => c) = c) {f : Y → ℝ} (h : Continuous f) :
    S.I (fun y => (f y - S.I f)^2) = S.I (fun y => f y ^2) - S.I f ^2 := by
  simpa only [sq] using S.quad o h h
end
def S1 : Av ℝ := ⟨Icc (-π) π, fun _ => (2*π)⁻¹, isCompact_Icc, continuous_const, fun _ _ => by positivity⟩
def S2 : Av (ℝ × ℝ) := ⟨Icc 0 π ×ˢ Icc (-π) π, fun y => sin y.1 / (4*π), isCompact_Icc.prod isCompact_Icc, by fun_prop,
  fun y h => div_nonneg (sin_nonneg_of_mem_Icc h.1) (by positivity)⟩
lemma S1e (f : ℝ → ℝ) : S1.I f = (2*π)⁻¹ * ∫ x in -π..π, f x := by
  rw [intervalIntegral.integral_of_le (by linarith [pi_pos]), ← integral_Icc_eq_integral_Ioc, ← integral_const_mul]; /-> ⊢ S1.I f = ∫ (a : ℝ) in Icc (-π) π, (2 * π)⁻¹ * f a ∂volume -/ rfl
lemma S1c (c : ℝ) : S1.I (fun _ => c) = c := by
  rw [S1e]; simp; field_simp; /-> ⊢ (1 + 1) * c = 2 * c -/ ring
lemma S2e {f : ℝ × ℝ → ℝ} (h : Continuous f) : 2 * S2.I f = ∫ t in (0:ℝ)..π, sin t * S1.I fun a => f (t,a) := by
  rw [intervalIntegral.integral_of_le pi_pos.le, ← integral_Icc_eq_integral_Ioc]
  --> ⊢ 2 * S2.I f = ∫ (t : ℝ) in Icc 0 π, sin t * S1.I fun a => f (t, a) ∂volume
  have : S2.I f = _ := setIntegral_prod _ (S2.int h)
  --> this : S2.I f = ∫ (x : ℝ) in Icc 0 π, ∫ (y : ℝ) in Icc (-π) π, S2.w (x, y) * f (x, y)
  rw [this]
  --> ⊢ 2 * ∫ (x : ℝ) in Icc 0 π, ∫ (y : ℝ) in Icc (-π) π, S2.w (x, y) * f (x, y) = …
  simp only [Av.I, S1, S2, ← integral_const_mul]
  --> ⊢ ∫ (a : ℝ) in Icc 0 π, ∫ (a_1 : ℝ) in Icc (-π) π, 2 * (sin a / (4 * π) * f (a, a_1)) = ∫ (t : ℝ) in Icc 0 π, ∫ (a : ℝ) in Icc (-π) π, sin t * ((2 * π)⁻¹ * f (t, a)) ∂volume
  congr 1; ext t; congr 1; ext a; /-> t a : ℝ  ⊢ 2 * (sin t / (4 * π) * f (t, a)) = sin t * ((2 * π)⁻¹ * f (t, a)) -/ ring
lemma S2c (c : ℝ) : S2.I (fun _ => c) = c := by
  have := S2e (continuous_const (y := c))
  --> this : (2 * S2.I fun x => c) = ∫ (t : ℝ) in 0..π, sin t * S1.I fun a => c
  simp [S1c] at this; /-> this : (2 * S2.I fun x => c) = (1 + 1) * c -/ linarith
lemma wirt {f g : ℝ → ℝ} (d : ∀ x, HasDerivAt f (g x) x) (k : Continuous g) (p : f π = f (-π)) :
    S1.I (fun x => f x^2) - S1.I f^2 ≤ S1.I (fun x => g x^2) := by
  have h : Continuous f := continuous_iff_continuousAt.2 fun x => (d x).continuousAt
  have l : -π < π := by linarith [pi_pos]
  have e : π - -π = 2*π := by ring
  have P : ∀ f : ℝ → ℝ, Continuous f → HasSum (fun i => ‖fourierCoeffOn l (fun x => (f x:ℂ)) i‖^2) (S1.I fun x => f x^2) := by
    intro f h
    --> d : ∀ (x : ℝ), HasDerivAt f✝ (g x) x;  p : f✝ π = f✝ (-π);  h✝ : Continuous f✝
    have := hasSum_sq_fourierCoeffOn l (f := fun x => (f x:ℂ)) ((memLp_two_iff_integrable_sq_norm (by fun_prop)).2 (Continuous.integrableOn_Ioc (by fun_prop)))
    --> this : HasSum (fun i => ‖fourierCoeffOn l (fun x => ↑(f x)) i‖ ^ 2) ((π - -π)⁻¹ • ∫ (x : ℝ) in -π..π, ‖↑(f x)‖ ^ 2)
    simpa [S1e, two_mul] using this
  have := hasSum_le (fun n => ?_) (P f h) ((P g k).add (hasSum_ite_eq (0:ℤ) (S1.I f^2)))
  --> this : (S1.I fun x => f x ^ 2) ≤ (S1.I fun x => g x ^ 2) + S1.I f ^ 2
  · linarith
  --> n : ℤ
  --> ⊢ ‖fourierCoeffOn l (fun x => ↑(f x)) n‖ ^ 2 ≤ ‖fourierCoeffOn l (fun x => ↑(g x)) n‖ ^ 2 + if n = 0 then S1.I f ^ 2 else 0
  by_cases z : n = 0
  --> z : n = 0
  · subst z
    --> ⊢ ‖fourierCoeffOn l (fun x => ↑(f x)) 0‖ ^ 2 ≤ ‖fourierCoeffOn l (fun x => ↑(g x)) 0‖ ^ 2 + if 0 = 0 then S1.I f ^ 2 else 0
    have : fourierCoeffOn l (fun x => (f x:ℂ)) 0 = (S1.I f : ℝ) := by
      rw [fourierCoeffOn_eq_integral]; /-> ⊢ (1 / (π - -π)) • ∫ (x : ℝ) in -π..π, (fourier (-0)) ↑x • ↑(f x) = ↑(S1.I f) -/ simp [S1e, intervalIntegral.integral_ofReal, two_mul]
    simp [this]
  --> z : ¬n = 0
  · rw [fourierCoeffOn_of_hasDerivAt l z (fun x _ => (d x).ofReal_comp) (Continuous.intervalIntegrable (by fun_prop) _ _), if_neg z, add_zero, p]
    --> ⊢ ‖1 / (-2 * ↑π * Complex.I * ↑n) * ((fourier (-n)) ↑(-π) * (↑(f (-π)) - ↑(f (-π))) - (↑π - ↑(-π)) * …)‖ ^ 2 ≤ ‖fourierCoeffOn l (fun x => ↑(g x)) n‖ ^ 2
    generalize fourierCoeffOn l (fun x => (g x:ℂ)) n = c
    --> c : ℂ  ⊢ ‖1 / (-2 * ↑π * Complex.I * ↑n) * (… - (↑π - ↑(-π)) * c)‖ ^ 2 ≤ ‖c‖ ^ 2
    have n1 : (1:ℝ) ≤ ‖(n:ℂ)‖ := by rw [Complex.norm_intCast]; /-> ⊢ 1 ≤ |↑n| -/ exact_mod_cast Int.one_le_abs z
    gcongr
    --> ⊢ ‖1 / (-2 * ↑π * Complex.I * ↑n) * ((fourier (-n)) ↑(-π) * (↑(f (-π)) - ↑(f (-π))) - (↑π - ↑(-π)) * c)‖ ≤ ‖c‖
    calc _ = ‖c / (Complex.I * n)‖ := by congr 1; push_cast; field_simp; /-> ⊢ -((fourier (-n)) ↑(-π) * ↑(f (-π)) * (1 - 1) - ↑π * (1 - -1) * c) = 2 * ↑π * c -/ ring
      _ ≤ _ := by rw [norm_div, norm_mul, Complex.norm_I, one_mul]; /-> ⊢ ‖c‖ / ‖↑n‖ ≤ ‖c‖ -/ exact div_le_self (norm_nonneg _) n1
lemma divsin {J : ℝ → ℝ} {x c : ℝ} (d : HasDerivAt J (sin x * c) x) (z : sin x = 0 → J x = 0) : ContinuousAt (fun x => J x / sin x) x := by
  by_cases h : sin x = 0
  --> h : sin x = 0
  · have c0 : cos x ≠ 0 := fun k => by simpa [h,k] using sin_sq_add_cos_sq x
    have := d.tendsto_slope.div (hasDerivAt_sin x).tendsto_slope c0
    --> this : Tendsto (slope J x / slope sin x) (𝓝[≠] x) (𝓝 (sin x * c / cos x))
    rw [← continuousWithinAt_compl_self, ContinuousWithinAt]
    --> ⊢ Tendsto (fun x => J x / sin x) (𝓝[≠] x) (𝓝 (J x / sin x))
    simp only [h, zero_mul, zero_div, div_zero] at this ⊢
    --> this : Tendsto (slope J x / slope sin x) (𝓝[≠] x) (𝓝 0)
    --> ⊢ Tendsto (fun x => J x / sin x) (𝓝[≠] x) (𝓝 0)
    refine this.congr' ?_
    --> ⊢ slope J x / slope sin x =ᶠ[𝓝[≠] x] fun x => J x / sin x
    filter_upwards [self_mem_nhdsWithin] with y hy
    --> y : ℝ;  hy : y ∈ {x}ᶜ  ⊢ (slope J x / slope sin x) y = J y / sin y
    simp only [Pi.div_apply, slope_def_field, h, z h, sub_zero]
    --> ⊢ J y / (y - x) / (sin y / (y - x)) = J y / sin y
    exact div_div_div_cancel_right₀ (sub_ne_zero.2 hy) _ _
  --> h : ¬sin x = 0
  · exact d.continuousAt.div continuous_sin.continuousAt h
lemma poin {u p q : ℝ × ℝ → ℝ} (hu : Continuous u) (hp : Continuous p) (hq : Continuous q)
    (d1 : ∀ t a, HasDerivAt (fun t => u (t,a)) (p (t,a)) t) (d2 : ∀ t a, HasDerivAt (fun a => u (t,a)) (sin t * q (t,a)) a)
    (per : ∀ t, u (t,π) = u (t,-π)) (z : S2.I u = 0) : 2 * S2.I (fun y => u y^2) ≤ S2.I (fun y => p y^2 + q y^2) := by
  let m := fun t => S1.I fun a => u (t,a)
  let n := fun t => S1.I fun a => u (t,a)^2
  have dm : ∀ t, HasDerivAt m (S1.I fun a => p (t,a)) t := S1.der (by fun_prop) (by fun_prop) d1
  have dn : ∀ t, HasDerivAt n (S1.I fun a => 2 * (u (t,a) * p (t,a))) t := S1.der (by fun_prop) (by fun_prop) fun t a => ((d1 t a).fun_pow 2).congr_deriv (by simp; /-> t a : ℝ  ⊢ 2 * u (t, a) * p (t, a) = 2 * (u (t, a) * p (t, a)) -/ ring)
  have cm : Continuous m := by fun_prop
  let J := fun t => ∫ s in (0:ℝ)..t, sin s * m s
  have dJ : ∀ t, HasDerivAt J (sin t * m t) t := fun t => ((continuous_sin.mul cm).integral_hasStrictDerivAt 0 t).hasDerivAt
  have J0 : J 0 = 0 := by simp [J]
  have J1 : J π = 0 := by have := S2e hu; rw [z, mul_zero] at this; /-> this : 0 = ∫ (t : ℝ) in 0..π, sin t * S1.I fun a => u (t, a) -/ exact this.symm
  have d := fun t => ((hasDerivAt_cos t).fun_mul ((dn t).fun_sub ((dm t).fun_pow 2))).fun_sub (((dJ t).fun_mul (dm t)).const_mul 4)
  --> d : ∀ (t : ℝ), HasDerivAt (fun i => cos i * (n i - m i ^ 2) - 4 * (J i * m i)) (-sin t * (n t - m t ^ 2) + cos t * ((S1.I fun a => 2 * (u (t, a) * p (t, a))) - ↑2 * m t ^ (2 - 1) * S1.I fun a => p (t, a)) - 4 * (sin t * m t * m t + J t * S1.I fun a => p (t, a))) t
  have D := fun t (h : t ∈ Ioo 0 π) => ((d t).fun_add (((hasDerivAt_cos t).const_mul 4).fun_mul (((dJ t).fun_div (hasDerivAt_sin t) (sin_pos_of_mem_Ioo h).ne').fun_pow 2))).hasDerivWithinAt (s := Ioi t)
  have W : ∀ t, n t - m t^2 ≤ sin t^2 * S1.I fun a => q (t,a)^2 := fun t => by
    --> t : ℝ  ⊢ n t - m t ^ 2 ≤ sin t ^ 2 * S1.I fun a => q (t, a) ^ 2
    simpa only [mul_pow, Av.mul] using wirt (d2 t) (by fun_prop) (per t)
  have key := intervalIntegral.sub_le_integral_of_hasDeriv_right_of_le pi_pos.le ?_ D
    (φ := fun t => sin t * S1.I fun a => (p (t,a)^2 + q (t,a)^2) + (-2) * u (t,a)^2) (Continuous.integrableOn_Icc (by fun_prop)) ?_
  --> key : cos π * (n π - m π ^ 2) - 4 * (J π * m π) + 4 * cos π * (J π / sin π) ^ 2 - (cos 0 * (n 0 - m 0 ^ 2) - 4 * (J 0 * m 0) + 4 * cos 0 * (J 0 / sin 0) ^ 2) ≤ ∫ (y : ℝ) in 0..π, sin y * S1.I fun a => p (y, a) ^ 2 + q (y, a) ^ 2 + -2 * u (y, a) ^ 2
  · rw [← S2e (f := fun y => (p y^2+q y^2) + (-2)*u y^2) (by fun_prop), S2.add (by fun_prop) (by fun_prop), Av.mul] at key
    --> key : … ≤ 2 * ((S2.I fun y => p y ^ 2 + q y ^ 2) + -2 * S2.I fun y => u y ^ 2)
    have a := W 0; have b := W π
    --> a : n 0 - m 0 ^ 2 ≤ sin 0 ^ 2 * S1.I fun a => q (0, a) ^ 2
    --> b : n π - m π ^ 2 ≤ sin π ^ 2 * S1.I fun a => q (π, a) ^ 2
    simp [J0, J1] at key a b; /-> key : m π ^ 2 ≤ 2 * ((S2.I fun y => p y ^ 2 + q y ^ 2) + -(2 * S2.I fun y => u y ^ 2)) + (n 0 - m 0 ^ 2) + n π;  a : n 0 ≤ m 0 ^ 2;  b : n π ≤ m π ^ 2 -/ linarith
  --> ⊢ ContinuousOn (fun i => cos i * (n i - m i ^ 2) - 4 * (J i * m i) + 4 * cos i * (J i / sin i) ^ 2) (Icc 0 π)
  · intro t ht
    --> t : ℝ;  ht : t ∈ Icc 0 π  ⊢ ContinuousWithinAt … (Icc 0 π) t
    refine ((d t).continuousAt.add ((continuous_cos.continuousAt.const_mul 4).mul ((divsin (dJ t) fun h => ?_).pow 2))).continuousWithinAt
    --> h : sin t = 0  ⊢ J t = 0
    rcases eq_endpoints_or_mem_Ioo_of_mem_Icc ht with rfl | rfl | k
    --> ht : 0 ∈ Icc 0 π;  h : sin 0 = 0  ⊢ J 0 = 0
    exacts [J0, J1, absurd h (sin_pos_of_mem_Ioo k).ne']
  --> ⊢ ∀ x ∈ Ioo 0 π, -sin x * (n x - m x ^ 2) + cos x * ((S1.I fun a => 2 * (u (x, a) * p (x, a))) - ↑2 * m x ^ (2 - 1) * S1.I fun a => p (x, a)) - 4 * (sin x * m x * m x + J x * S1.I fun a => p (x, a)) + (4 * -sin x * (J x / sin x) ^ 2 + 4 * cos x * (↑2 * (J x / sin x) ^ (2 - 1) * ((sin x * m x * sin x - J x * cos x) / sin x ^ 2))) ≤ sin x * S1.I fun a => p (x, a) ^ 2 + q (x, a) ^ 2 + -2 * u (x, a) ^ 2
  · intro t ht
    --> t : ℝ;  ht : t ∈ Ioo 0 π
    --> ⊢ -sin t * (n t - m t ^ 2) + cos t * ((S1.I fun a => 2 * (u (t, a) * p (t, a))) - ↑2 * m t ^ (2 - 1) * S1.I fun a => p (t, a)) - 4 * (sin t * m t * m t + J t * S1.I fun a => p (t, a)) + (4 * -sin t * (J t / sin t) ^ 2 + 4 * cos t * (↑2 * (J t / sin t) ^ (2 - 1) * ((sin t * m t * sin t - J t * cos t) / sin t ^ 2))) ≤ sin t * S1.I fun a => p (t, a) ^ 2 + q (t, a) ^ 2 + -2 * u (t, a) ^ 2
    have s := sin_pos_of_mem_Ioo ht
    --> s : 0 < sin t
    have v := (S1.nn (fun _ => sq_nonneg _)).trans_eq (S1.var S1c (f := fun a => sin t * p (t,a) + (-cos t) * u (t,a)) (by fun_prop))
    --> v : 0 ≤ (S1.I fun y => (sin t * p (t, y) + -cos t * u (t, y)) ^ 2) - (S1.I fun a => sin t * p (t, a) + -cos t * u (t, a)) ^ 2
    have e : ∀ a, (sin t * p (t,a) + (-cos t) * u (t,a))^2 = sin t^2 * p (t,a)^2 + (-2*sin t*cos t) * (u (t,a) * p (t,a)) + cos t^2 * u (t,a)^2 := fun a => by ring
    simp (disch := fun_prop) only [e, Av.add, Av.mul] at v ⊢
    --> v : 0 ≤ (((sin t ^ 2 * S1.I fun y => p (t, y) ^ 2) + -2 * sin t * cos t * S1.I fun y => u (t, y) * p (t, y)) + cos t ^ 2 * S1.I fun y => u (t, y) ^ 2) - ((sin t * S1.I fun y => p (t, y)) + -cos t * S1.I fun y => u (t, y)) ^ 2
    --> ⊢ -sin t * (n t - m t ^ 2) + cos t * ((2 * S1.I fun y => u (t, y) * p (t, y)) - …) - … + … ≤ sin t * (((S1.I fun y => p (t, y) ^ 2) + S1.I fun y => q (t, y) ^ 2) + -2 * S1.I fun y => u (t, y) ^ 2)
    have w := sub_nonneg.2 (W t)
    --> w : 0 ≤ (sin t ^ 2 * S1.I fun a => q (t, a) ^ 2) - (n t - m t ^ 2)
    have k := div_nonneg (add_nonneg (add_nonneg (add_nonneg v w) (sq_nonneg (sin t * (S1.I fun a => p (t,a)) + 2*J t))) (mul_nonneg two_pos.le (sq_nonneg (sin t * m t - 2*cos t*J t/sin t)))) s.le
    --> k : 0 ≤ ((((sin t ^ 2 * S1.I fun y => p (t, y) ^ 2) + -2 * sin t * cos t * S1.I fun y => u (t, y) * p (t, y)) + cos t ^ 2 * S1.I fun y => u (t, y) ^ 2) - ((sin t * S1.I fun y => p (t, y)) + -cos t * S1.I fun y => u (t, y)) ^ 2 + ((sin t ^ 2 * S1.I fun a => q (t, a) ^ 2) - (n t - m t ^ 2)) + ((sin t * S1.I fun a => p (t, a)) + 2 * J t) ^ 2 + 2 * (sin t * m t - 2 * cos t * J t / sin t) ^ 2) / sin t
    rw [← sub_nonneg]; refine k.trans_eq ?_
    simp only [n, m]; norm_num; field_simp; linear_combination sin t^2 * ((S1.I fun a => u (t,a)^2) - (S1.I fun a => u (t,a))^2) * sin_sq_add_cos_sq t

def om (y : ℝ × ℝ) : Space := !₂[sin y.1 * cos y.2, sin y.1 * sin y.2, cos y.1]
def o1 (y : ℝ × ℝ) : Space := !₂[cos y.1 * cos y.2, cos y.1 * sin y.2, -sin y.1]
def o2 (y : ℝ × ℝ) : Space := !₂[-sin y.2, cos y.2, 0]
@[fun_prop] lemma omc : Continuous om := by unfold om; fun_prop
@[fun_prop] lemma o1c : Continuous o1 := by unfold o1; /-> ⊢ Continuous fun y => !₂[cos y.1 * cos y.2, cos y.1 * sin y.2, -sin y.1] -/ fun_prop
@[fun_prop] lemma o2c : Continuous o2 := by unfold o2; fun_prop
lemma in3 (a b : Space) : ⟪a,b⟫ = a 0*b 0 + a 1*b 1 + a 2*b 2 := by
  simp [PiLp.inner_apply, Fin.sum_univ_three, mul_comm]
lemma no3 (a : Space) : ‖a‖^2 = a 0^2+a 1^2+a 2^2 := by rw [← real_inner_self_eq_norm_sq, in3]; ring
lemma frame (g : Space) (y) : ‖g‖^2 = ⟪g,om y⟫^2 + (⟪g,o1 y⟫^2 + ⟪g,o2 y⟫^2) := by
  simp [no3, in3, om, o1, o2]
  --> ⊢ g.ofLp 0 ^ 2 + g.ofLp 1 ^ 2 + g.ofLp 2 ^ 2 = (g.ofLp 0 * (sin y.1 * cos y.2) + g.ofLp 1 * (sin y.1 * sin y.2) + g.ofLp 2 * cos y.1) ^ 2 + ((g.ofLp 0 * (cos y.1 * cos y.2) + g.ofLp 1 * (cos y.1 * sin y.2) + -(g.ofLp 2 * sin y.1)) ^ 2 + (-(g.ofLp 0 * sin y.2) + g.ofLp 1 * cos y.2) ^ 2)
  have := sin_sq_add_cos_sq y.1; have := sin_sq_add_cos_sq y.2; /-> this✝ : sin y.1 ^ 2 + cos y.1 ^ 2 = 1;  this : sin y.2 ^ 2 + cos y.2 ^ 2 = 1 -/ grind
lemma omn (y) {r : ℝ} (h : 0 ≤ r) : ‖r • om y‖ = r := by
  rw [← sq_eq_sq₀ (norm_nonneg _) h, no3]; simp [om]
  --> ⊢ (r * (sin y.1 * cos y.2)) ^ 2 + (r * (sin y.1 * sin y.2)) ^ 2 + (r * cos y.1) ^ 2 = r ^ 2
  have := sin_sq_add_cos_sq y.1; have := sin_sq_add_cos_sq y.2; grind
lemma der3 {a b c : ℝ → ℝ} {a' b' c' t : ℝ} (h : HasDerivAt a a' t) (k : HasDerivAt b b' t) (l : HasDerivAt c c' t) :
    HasDerivAt (fun t => (!₂[a t,b t,c t] : Space)) !₂[a',b',c'] t := by
  have : HasDerivAt (fun t => ![a t,b t,c t]) ![a',b',c'] t := hasDerivAt_pi.2 fun i => by fin_cases i <;> assumption
  exact (EuclideanSpace.equiv (Fin 3) ℝ).symm.hasFDerivAt.comp_hasDerivAt t this
lemma pol (f : ℝ × ℝ → ENNReal) (h : Measurable f) : ∫⁻ x, ∫⁻ y, f (x,y) = ∫⁻ r in Ioi 0, ∫⁻ a in Ioo (-π) π, ENNReal.ofReal r * f (r*cos a, r*sin a) := by
  rw [← lintegral_prod _ h.aemeasurable, ← Measure.volume_eq_prod, ← lintegral_comp_polarCoord_symm]
  exact setLIntegral_prod (fun p : ℝ × ℝ => ENNReal.ofReal p.1 * f (p.1*cos p.2, p.1*sin p.2)) (Measurable.aemeasurable (by fun_prop))
def v3 (x y z : ℝ) : Space := !₂[x,y,z]
@[fun_prop] lemma v3m : Measurable fun p : ℝ × ℝ × ℝ => v3 p.1 p.2.1 p.2.2 := Continuous.measurable (by unfold v3; fun_prop)
lemma sphl (f : Space → ENNReal) (h : Measurable f) : ∫⁻ x, f x = ∫⁻ r in Ioi (0:ℝ), ∫⁻ y in S2.K, ENNReal.ofReal (r^2 * sin y.1) * f (r • om y) := by
  have m := ((MeasurePreserving.id (volume : Measure ℝ)).prod (volume_preserving_finTwoArrow ℝ)).comp ((volume_preserving_piFinSuccAbove (fun _ : Fin 3 => ℝ) 2).comp (PiLp.volume_preserving_ofLp (Fin 3)))
  --> m : MeasurePreserving (Prod.map id ⇑MeasurableEquiv.finTwoArrow ∘ ⇑(MeasurableEquiv.piFinSuccAbove (fun x => ℝ) 2) ∘ WithLp.ofLp) volume (volume.prod volume)
  have e := m.lintegral_comp (f := fun p => f (v3 p.2.1 p.2.2 p.1)) (by fun_prop)
  let G : ℝ × ℝ → ENNReal := fun p => ∫⁻ a in Ioo (-π) π, ENNReal.ofReal p.2 * f (v3 (p.2*cos a) (p.2*sin a) p.1)
  have G0 : ∀ z r, r ≤ 0 → G (z,r) = 0 := fun z r k => by simp [G, ENNReal.ofReal_of_nonpos k]
  have e2 : ∫⁻ x, f x = ∫⁻ z, ∫⁻ r, G (z,r) := by
    refine Eq.trans (lintegral_congr fun x => ?_) (e.trans ?_)
    --> x : Space
    --> ⊢ f x = f (v3 ((Prod.map id ⇑MeasurableEquiv.finTwoArrow ∘ ⇑(MeasurableEquiv.piFinSuccAbove (fun x => ℝ) 2) ∘ WithLp.ofLp) x).2.1 ((Prod.map id ⇑MeasurableEquiv.finTwoArrow ∘ ⇑(MeasurableEquiv.piFinSuccAbove (fun x => ℝ) 2) ∘ WithLp.ofLp) x).2.2 ((Prod.map id ⇑MeasurableEquiv.finTwoArrow ∘ ⇑(MeasurableEquiv.piFinSuccAbove (fun x => ℝ) 2) ∘ WithLp.ofLp) x).1)
    · congr 1; ext i; /-> i : Fin 3  ⊢ x.ofLp i = ….ofLp i -/ fin_cases i <;> rfl
    --> ⊢ ∫⁻ (b : ℝ × ℝ × ℝ), f (v3 b.2.1 b.2.2 b.1) ∂volume.prod volume = ∫⁻ (z : ℝ) (r : ℝ), G (z, r)
    rw [lintegral_prod _ (Measurable.aemeasurable (by fun_prop))]
    --> ⊢ ∫⁻ (x : ℝ) (y : ℝ × ℝ), f (v3 (x, y).2.1 (x, y).2.2 (x, y).1) = ∫⁻ (z : ℝ) (r : ℝ), G (z, r)
    refine lintegral_congr fun z => ?_
    --> z : ℝ  ⊢ ∫⁻ (y : ℝ × ℝ), f (v3 (z, y).2.1 (z, y).2.2 (z, y).1) = ∫⁻ (r : ℝ), G (z, r)
    rw [Measure.volume_eq_prod, lintegral_prod _ (Measurable.aemeasurable (by fun_prop))]
    --> ⊢ ∫⁻ (x : ℝ) (y : ℝ), f (v3 (z, x, y).2.1 (z, x, y).2.2 (z, x, y).1) = ∫⁻ (r : ℝ), G (z, r)
    refine (pol (fun p => f (v3 p.1 p.2 z)) (by fun_prop)).trans ?_
    --> ⊢ ∫⁻ (r : ℝ) in Ioi 0, ∫⁻ (a : ℝ) in Ioo (-π) π, ENNReal.ofReal r * f (v3 (r * cos a, r * sin a).1 (r * cos a, r * sin a).2 z) = ∫⁻ (r : ℝ), G (z, r)
    exact setLIntegral_eq_of_support_subset (f := fun r => G (z,r)) fun r k => not_le.1 fun l => k (G0 z r l)
  rw [e2, pol G (Measurable.lintegral_prod_right (by unfold Function.uncurry; /-> ⊢ Measurable fun a => (fun p a => ENNReal.ofReal p.2 * f (v3 (p.2 * cos a) (p.2 * sin a) p.1)) a.1 a.2 -/ fun_prop))]
  --> ⊢ ∫⁻ (r : ℝ) in Ioi 0, ∫⁻ (a : ℝ) in Ioo (-π) π, ENNReal.ofReal r * G (r * cos a, r * sin a) = …
  refine setLIntegral_congr_fun measurableSet_Ioi fun r (hr : 0 < r) => ?_
  --> r : ℝ;  hr : 0 < r
  --> ⊢ ∫⁻ (a : ℝ) in Ioo (-π) π, ENNReal.ofReal r * G (r * cos a, r * sin a) = ∫⁻ (y : ℝ × ℝ) in S2.K, ENNReal.ofReal (r ^ 2 * sin y.1) * f (r • om y)
  refine Eq.trans ?_ (setLIntegral_prod (s := Icc 0 π) (t := Icc (-π) π) _ (Measurable.aemeasurable (by fun_prop))).symm
  --> ⊢ … = ∫⁻ (x : ℝ) in Icc 0 π, ∫⁻ (y : ℝ) in Icc (-π) π, ENNReal.ofReal (r ^ 2 * sin (x, y).1) * f (r • om (x, y)) ∂volume ∂volume
  simp only [← Measure.restrict_congr_set (Ioo_ae_eq_Icc (μ := (volume : Measure ℝ)))]
  --> ⊢ … = ∫⁻ (x : ℝ) in Ioo 0 π, ∫⁻ (y : ℝ) in Ioo (-π) π, ENNReal.ofReal (r ^ 2 * sin x) * f (r • om (x, y)) ∂volume ∂volume
  rw [← lintegral_indicator measurableSet_Ioo, ← lintegral_indicator measurableSet_Ioo]
  --> ⊢ ∫⁻ (a : ℝ), (Ioo (-π) π).indicator (fun a => …) a = ∫⁻ (a : ℝ), (Ioo 0 π).indicator (fun x => …) a ∂volume
  refine lintegral_congr fun t => ?_
  --> t : ℝ  ⊢ (Ioo (-π) π).indicator … t = (Ioo 0 π).indicator … t
  by_cases k : t ∈ Ioo 0 π
  --> k : t ∈ Ioo 0 π
  · rw [indicator_of_mem k, indicator_of_mem (show t ∈ Ioo (-π) π from ⟨by linarith [k.1, pi_pos], k.2⟩), ← lintegral_const_mul' _ _ ENNReal.ofReal_ne_top]
    --> ⊢ ∫⁻ (a : ℝ) in Ioo (-π) π, ENNReal.ofReal r * (ENNReal.ofReal (r * cos t, r * sin t).2 * f (v3 ((r * cos t, r * sin t).2 * cos a) ((r * cos t, r * sin t).2 * sin a) (r * cos t, r * sin t).1)) = ∫⁻ (y : ℝ) in Ioo (-π) π, ENNReal.ofReal (r ^ 2 * sin t) * f (r • om (t, y)) ∂volume
    refine lintegral_congr fun a => ?_
    --> a : ℝ  ⊢ … = ENNReal.ofReal (r ^ 2 * sin t) * f (r • om (t, a))
    rw [← mul_assoc, ← ENNReal.ofReal_mul hr.le]
    --> ⊢ ENNReal.ofReal (r * (r * cos t, r * sin t).2) * … = …
    congr 2
    --> ⊢ r * (r * cos t, r * sin t).2 = r ^ 2 * sin t
    · ring
    --> ⊢ v3 ((r * cos t, r * sin t).2 * cos a) ((r * cos t, r * sin t).2 * sin a) (r * cos t, r * sin t).1 = r • om (t, a)
    · ext i; /-> i : Fin 3  ⊢ (v3 ((r * cos t, r * sin t).2 * cos a) ((r * cos t, r * sin t).2 * sin a) (r * cos t, r * sin t).1).ofLp i = (r • om (t, a)).ofLp i -/ fin_cases i <;> simp [v3, om, mul_assoc]
  --> k : t ∉ Ioo 0 π
  · rw [indicator_of_notMem k, indicator_apply_eq_zero]
    --> ⊢ t ∈ Ioo (-π) π → ENNReal.ofReal r * G (r * cos t, r * sin t) = 0
    intro l
    --> l : t ∈ Ioo (-π) π
    rw [G0, mul_zero]
    --> ⊢ r * sin t ≤ 0
    exact mul_nonpos_of_nonneg_of_nonpos hr.le (sin_nonpos_of_nonpos_of_neg_pi_le (not_lt.1 fun z => k ⟨z,l.2⟩) l.1.le)
lemma sph {G : Space → ℝ} (hG : Integrable G) {R : ℝ} (hR : 0 ≤ R) (H : ℝ → ℝ × ℝ → ℝ) (hH : Continuous fun p : ℝ × ℝ × ℝ => H p.1 p.2)
    (l : ∀ r ∈ Ioo 0 R, ∀ y ∈ S2.K, H r y ≤ r^2 * G (r • om y)) (o : ∀ x, R ≤ ‖x‖ → 0 ≤ G x) :
    4*π * ∫ r in (0:ℝ)..R, S2.I (H r) ≤ ∫ x, G x := by
  let T : ℝ × ℝ × ℝ → Space := fun p => p.1 • om p.2
  let w : ℝ × ℝ × ℝ → ENNReal := fun p => ENNReal.ofReal (p.1^2 * sin p.2.1)
  have mT : Measurable T := by fun_prop
  have mw : Measurable w := by fun_prop
  have e : (volume : Measure Space) = ((volume.restrict (Ioi 0 ×ˢ S2.K)).withDensity w).map T := by
    refine Measure.ext_of_lintegral _ fun f h => ?_
    --> f : Space → ENNReal;  h : Measurable f
    --> ⊢ ∫⁻ (a : Space), f a = ∫⁻ (a : Space), f a ∂Measure.map T ((volume.restrict (Ioi 0 ×ˢ S2.K)).withDensity w)
    rw [sphl f h, lintegral_map h mT, lintegral_withDensity_eq_lintegral_mul _ mw (by fun_prop)]
    --> ⊢ ∫⁻ (r : ℝ) in Ioi 0, ∫⁻ (y : ℝ × ℝ) in S2.K, ENNReal.ofReal (r ^ 2 * sin y.1) * f (r • om y) = ∫⁻ (a : ℝ × ℝ × ℝ) in Ioi 0 ×ˢ S2.K, (w * fun a => f (T a)) a ∂volume
    exact (setLIntegral_prod (fun p => w p * f (T p)) (Measurable.aemeasurable (by fun_prop))).symm
  rw [e] at hG ⊢
  --> hG : Integrable G (Measure.map T ((volume.restrict (Ioi 0 ×ˢ S2.K)).withDensity w))
  --> ⊢ … ≤ ∫ (x : Space), G x ∂Measure.map T ((volume.restrict (Ioi 0 ×ˢ S2.K)).withDensity w)
  have i := (integrable_withDensity_iff_integrable_smul' mw (.of_forall fun _ => ENNReal.ofReal_lt_top)).1 (hG.comp_measurable mT)
  --> i : Integrable (fun x => (w x).toReal • (G ∘ T) x) (volume.restrict (Ioi 0 ×ˢ S2.K))
  rw [integral_map mT.aemeasurable hG.1, integral_withDensity_eq_integral_toReal_smul mw (.of_forall fun _ => ENNReal.ofReal_lt_top)]
  --> ⊢ 4 * π * ∫ (r : ℝ) in 0..R, S2.I (H r) ≤ ∫ (x : ℝ × ℝ × ℝ) in Ioi 0 ×ˢ S2.K, (w x).toReal • G (T x) ∂volume
  have j : IntegrableOn (fun p : ℝ × ℝ × ℝ => sin p.2.1 * H p.1 p.2) (Ioo 0 R ×ˢ S2.K) :=
    (ContinuousOn.integrableOn_compact (isCompact_Icc.prod S2.hK) (Continuous.continuousOn (by fun_prop))).mono_set (prod_mono Ioo_subset_Icc_self le_rfl)
  have ms : MeasurableSet (Ioo 0 R ×ˢ S2.K) := measurableSet_Ioo.prod S2.hK.measurableSet
  refine le_trans (le_of_eq ?_) (setIntegral_mono_on (j.integrable_indicator ms).integrableOn i (measurableSet_Ioi.prod S2.hK.measurableSet) ?_)
  --> ⊢ … = ∫ (x : ℝ × ℝ × ℝ) in Ioi 0 ×ˢ S2.K, (Ioo 0 R ×ˢ S2.K).indicator (fun p => sin p.2.1 * H p.1 p.2) x ∂volume
  · rw [setIntegral_indicator ms, inter_eq_right.2 (Set.prod_mono Ioo_subset_Ioi_self le_rfl)]
    --> ⊢ 4 * π * ∫ (r : ℝ) in 0..R, S2.I (H r) = ∫ (x : ℝ × ℝ × ℝ) in Ioo 0 R ×ˢ S2.K, sin x.2.1 * H x.1 x.2 ∂volume
    refine Eq.trans ?_ (setIntegral_prod _ j).symm
    --> ⊢ … = ∫ (x : ℝ) in Ioo 0 R, ∫ (y : ℝ × ℝ) in S2.K, sin (x, y).2.1 * H (x, y).1 (x, y).2
    simp only [intervalIntegral.integral_of_le hR, integral_Ioc_eq_integral_Ioo, Av.I, ← integral_const_mul]
    --> ⊢ ∫ (a : ℝ) in Ioo 0 R, ∫ (a_1 : ℝ × ℝ) in S2.K, 4 * π * (S2.w a_1 * H a a_1) ∂volume = ∫ (x : ℝ) in Ioo 0 R, ∫ (y : ℝ × ℝ) in S2.K, sin y.1 * H x y
    congr 1; ext r; congr 1; ext y; simp only [S2]; /-> r : ℝ;  y : ℝ × ℝ  ⊢ 4 * π * (sin y.1 / (4 * π) * H r y) = sin y.1 * H r y -/ field_simp
  --> ⊢ ∀ x ∈ Ioi 0 ×ˢ S2.K, (Ioo 0 R ×ˢ S2.K).indicator (fun p => sin p.2.1 * H p.1 p.2) x ≤ (w x).toReal • G (T x)
  · rintro ⟨r,y⟩ ⟨hr,hy⟩
    --> r : ℝ;  y : ℝ × ℝ;  hr : (r, y).1 ∈ Ioi 0;  hy : (r, y).2 ∈ S2.K
    --> ⊢ (Ioo 0 R ×ˢ S2.K).indicator (fun p => sin p.2.1 * H p.1 p.2) (r, y) ≤ (w (r, y)).toReal • G (T (r, y))
    have s : 0 ≤ sin y.1 := sin_nonneg_of_mem_Icc hy.1
    simp only [w, T, Function.comp, smul_eq_mul]
    --> ⊢ … ≤ (ENNReal.ofReal (r ^ 2 * sin y.1)).toReal * G (r • om y)
    rw [ENNReal.toReal_ofReal (by positivity)]
    --> ⊢ (Ioo 0 R ×ˢ S2.K).indicator (fun p => sin p.2.1 * H p.1 p.2) (r, y) ≤ r ^ 2 * sin y.1 * G (r • om y)
    by_cases k : r < R
    --> k : r < R
    · rw [indicator_of_mem (show (r,y) ∈ Ioo 0 R ×ˢ S2.K from ⟨⟨hr,k⟩,hy⟩)]
      --> ⊢ sin (r, y).2.1 * H (r, y).1 (r, y).2 ≤ r ^ 2 * sin y.1 * G (r • om y)
      nlinarith [l r ⟨hr,k⟩ y hy]
    --> k : ¬r < R
    · rw [indicator_of_notMem (fun z => k z.1.2)]
      --> ⊢ 0 ≤ r ^ 2 * sin y.1 * G (r • om y)
      have := o (r • om y) (by rw [omn y (le_of_lt hr)]; /-> ⊢ R ≤ (r, y).1 -/ exact not_lt.1 k)
      --> this : 0 ≤ G (r • om y)
      positivity
lemma sphe {g : ℝ → ℝ} {u : Space → ℝ} (hg : Continuous g) (hu : Continuous u) {R : ℝ} (hR : 0 ≤ R) (o : ∀ r, R ≤ r → g r = 0) :
    ∫ x, g ‖x‖ * u x = 4*π * ∫ r in (0:ℝ)..R, r^2 * g r * S2.I fun y => u (r • om y) := by
  have i : Integrable fun x => g ‖x‖ * u x := Continuous.integrable_of_hasCompactSupport (by fun_prop)
    (.intro (isCompact_closedBall 0 R) fun x h => by simp at h; /-> x : Space;  h : R < ‖x‖  ⊢ g ‖x‖ * u x = 0 -/ simp [o _ h.le])
  have k := fun c => sph (i.const_mul c) hR (fun r y => c * (r^2 * g r * u (r • om y))) (by fun_prop)
    (fun r h y _ => by rw [omn y h.1.le]; linarith) (fun x h => by simp [o _ h])
  --> k : ∀ (c : ℝ), (4 * π * ∫ (r : ℝ) in 0..R, S2.I fun y => c * (r ^ 2 * g r * u (r • om y))) ≤ ∫ (x : Space), c * (g ‖x‖ * u x)
  simp only [Av.mul, intervalIntegral.integral_const_mul, integral_const_mul] at k
  --> k : ∀ (c : ℝ), 4 * π * (c * ∫ (x : ℝ) in 0..R, x ^ 2 * g x * S2.I fun y => u (x • om y)) ≤ c * ∫ (a : Space), g ‖a‖ * u a
  linarith [k 1, k (-1)]

structure T1 (u : Space → ℝ) (g : Space → Space) : Prop where
  cu : Continuous u
  cg : Continuous g
  d : ∀ y, HasFDerivAt u (innerSL ℝ (g y)) y
  su : HasCompactSupport u
  sg : HasCompactSupport g
lemma T1.shift {u g} (h : T1 u g) (p : Space) : T1 (fun y => u (y+p)) (fun y => g (y+p)) :=
  ⟨h.cu.comp (by fun_prop), h.cg.comp (by fun_prop), fun y => (hasFDerivAt_comp_add_right p).2 (h.d _),
   h.su.comp_homeomorph (Homeomorph.addRight p), h.sg.comp_homeomorph (Homeomorph.addRight p)⟩
lemma T1.path {u g} (h : T1 u g) {c : ℝ → Space} {v t} (k : HasDerivAt c v t) : HasDerivAt (fun t => u (c t)) ⟪g (c t), v⟫ t :=
  (h.d _).comp_hasDerivAt t k
lemma T1.ray {u g} (h : T1 u g) (r : ℝ) (y) : HasDerivAt (fun r : ℝ => u (r • om y)) ⟪g (r • om y), om y⟫ r := by
  simpa using h.path ((hasDerivAt_id r).smul_const (om y))
lemma hyd1 {u g} (h : T1 u g) (i : Integrable fun y => ‖g y‖^2/4 + (1156 - 34/‖y‖) * u y^2) : 0 ≤ ∫ y, ‖g y‖^2/4 + (1156 - 34/‖y‖) * u y^2 := by
  obtain ⟨R,hR,o⟩ := h.su.exists_pos_le_norm
  --> R : ℝ;  hR : 0 < R;  o : ∀ (x : Space), R ≤ ‖x‖ → u x = 0
  have := h.cu; have := h.cg
  --> this✝ : Continuous u;  this : Continuous g
  refine le_trans ?_ (sph i hR.le (fun r y => -34*(r * u (r • om y)^2 + r^2 * u (r • om y) * ⟪g (r • om y), om y⟫)) (by fun_prop) ?_ ?_)
  --> ⊢ 0 ≤ 4 * π * ∫ (r : ℝ) in 0..R, S2.I fun y => -34 * (r * u (r • om y) ^ 2 + r ^ 2 * u (r • om y) * ⟪g (r • om y), om y⟫)
  · rw [S2.swap (by fun_prop)]
    --> ⊢ 0 ≤ 4 * π * S2.I fun y => ∫ (r : ℝ) in 0..R, …
    refine mul_nonneg (by positivity) (S2.nn fun y => ?_)
    --> y : ℝ × ℝ
    --> ⊢ 0 ≤ ∫ (r : ℝ) in 0..R, -34 * (r * u (r • om y) ^ 2 + r ^ 2 * u (r • om y) * ⟪g (r • om y), om y⟫)
    rw [intervalIntegral.integral_eq_sub_of_hasDerivAt (fun r _ => ((((hasDerivAt_id' r).fun_mul (h.ray r y)).fun_pow 2).const_mul (-17)).congr_deriv (by simp; ring)) (Continuous.intervalIntegrable (by fun_prop) _ _)]
    --> ⊢ 0 ≤ -17 * (R * u (R • om y)) ^ 2 - -17 * (0 * u (0 • om y)) ^ 2
    simp [o _ (omn y hR.le).ge]
  --> ⊢ ∀ r ∈ Ioo 0 R, ∀ y ∈ S2.K, -34 * (r * u (r • om y) ^ 2 + r ^ 2 * u (r • om y) * ⟪g (r • om y), om y⟫) ≤ r ^ 2 * (‖g (r • om y)‖ ^ 2 / 4 + (1156 - 34 / ‖r • om y‖) * u (r • om y) ^ 2)
  · intro r hr y _
    --> r : ℝ;  hr : r ∈ Ioo 0 R;  y : ℝ × ℝ;  a✝ : y ∈ S2.K
    rw [omn y hr.1.le, frame _ y]
    --> ⊢ … ≤ r ^ 2 * ((⟪g (r • om y), om y⟫ ^ 2 + (⟪g (r • om y), o1 y⟫ ^ 2 + ⟪g (r • om y), o2 y⟫ ^ 2)) / 4 + (1156 - 34 / r) * u (r • om y) ^ 2)
    have : r^2 * (34/r) = 34*r := by field_simp
    nlinarith [sq_nonneg (r * ⟪g (r • om y), o1 y⟫), sq_nonneg (r * ⟪g (r • om y), o2 y⟫), sq_nonneg (r * (⟪g (r • om y), om y⟫ + 68 * u (r • om y)))]
  --> ⊢ ∀ (x : Space), R ≤ ‖x‖ → 0 ≤ ‖g x‖ ^ 2 / 4 + (1156 - 34 / ‖x‖) * u x ^ 2
  · intro x hx; rw [o x hx]; /-> x : Space;  hx : R ≤ ‖x‖  ⊢ 0 ≤ ‖g x‖ ^ 2 / 4 + (1156 - 34 / ‖x‖) * 0 ^ 2 -/ nlinarith [sq_nonneg ‖g x‖]
def RayOK (R : ℝ) (A B C : ℝ → ℝ) (K : ℕ) (G : ℕ → ℝ → ℝ) : Prop :=
  ∀ u v : ℝ → ℝ, Continuous v → (∀ r, HasDerivAt u (v r) r) →
    0 ≤ (∫ r in (0:ℝ)..R, A r * r^2 * v r^2 + B r * r * (u r * v r) + C r * u r^2) + ∑ k ∈ Finset.range K, (∫ r in (0:ℝ)..R, G k r * u r)^2
lemma one {u g} (h : T1 u g) {R : ℝ} (hR : 0 ≤ R) {A B C b : ℝ → ℝ} {K} {G G' : ℕ → ℝ → ℝ}
    (cA : Continuous A) (cB : Continuous B) (cC : Continuous C) (cb : Continuous b) (cG : ∀ k, Continuous (G k))
    (oG : ∀ k < K, ∀ r, R ≤ r → G k r = 0) (pb : ∀ r ∈ Ioo 0 R, 0 ≤ b r)
    (r0 : RayOK R A B C K fun k r => r^2 * G k r) (r1 : RayOK R A B (fun r => C r + 2 * b r) 0 G')
    {W : Space → ℝ} (i : Integrable W) (o : ∀ x, R ≤ ‖x‖ → 0 ≤ W x)
    (l : ∀ r ∈ Ioo 0 R, ∀ y ∈ S2.K, ∀ x, x = r • om y → (A r - b r) * ⟪g x,x⟫^2 + b r * r^2 * ‖g x‖^2 + B r * u x * ⟪g x,x⟫ + C r * u x^2 ≤ r^2 * W x) :
    0 ≤ (∫ x, W x) + (4*π)⁻¹ * ∑ k ∈ Finset.range K, (∫ x, G k ‖x‖ * u x)^2 := by
  have cu := h.cu; have cg := h.cg
  --> cu : Continuous u;  cg : Continuous g
  let U := fun (r:ℝ) y => u (r • om y)
  let V := fun (r:ℝ) y => ⟪g (r • om y), om y⟫
  let T := fun (r:ℝ) y => (r * ⟪g (r • om y), o1 y⟫)^2 + (r * ⟪g (r • om y), o2 y⟫)^2
  have cU : Continuous fun p : ℝ × ℝ × ℝ => U p.1 p.2 := by fun_prop
  have cV : Continuous fun p : ℝ × ℝ × ℝ => V p.1 p.2 := by fun_prop
  have cT : Continuous fun p : ℝ × ℝ × ℝ => T p.1 p.2 := by fun_prop
  have dU : ∀ r y, HasDerivAt (U · y) (V r y) r := h.ray
  have s := sph i hR (fun r y => A r * r^2 * V r y^2 + B r * r * (U r y * V r y) + C r * U r y^2 + b r * T r y) (by fun_prop)
    (fun r hr y hy => le_trans (le_of_eq (by simp only [U,V,T, frame _ y, inner_smul_right]; ring)) (l r hr y hy _ rfl)) o
  --> s : (4 * π * ∫ (r : ℝ) in 0..R, S2.I fun y => A r * r ^ 2 * V r y ^ 2 + B r * r * (U r y * V r y) + C r * U r y ^ 2 + b r * T r y) ≤ ∫ (x : Space), W x
  have P : ∀ r, 2 * S2.I (fun y => (U r y - S2.I (U r))^2) ≤ S2.I (T r) := by
    intro r
    --> r : ℝ
    refine poin (Continuous.sub (by fun_prop) continuous_const) (by fun_prop) (by fun_prop) (fun t a => ?_) (fun t a => ?_) (fun t => by simp [U, om]) ?_
    --> t a : ℝ  ⊢ HasDerivAt (fun t => U r (t, a) - S2.I (U r)) (r * ⟪g (r • om (t, a)), o1 (t, a)⟫) t
    · exact ((h.path ((der3 ((hasDerivAt_sin t).mul_const (cos a)) ((hasDerivAt_sin t).mul_const (sin a)) (hasDerivAt_cos t)).fun_const_smul r)).sub_const _).congr_deriv (inner_smul_right _ _ _)
    --> t a : ℝ
    --> ⊢ HasDerivAt (fun a => U r (t, a) - S2.I (U r)) (sin t * (r * ⟪g (r • om (t, a)), o2 (t, a)⟫)) a
    · exact ((h.path ((der3 ((hasDerivAt_cos a).const_mul (sin t)) ((hasDerivAt_sin a).const_mul (sin t)) (hasDerivAt_const a (cos t))).fun_const_smul r)).sub_const _).congr_deriv (by simp [in3, om, o2]; /-> ⊢ -((g (r • !₂[sin t * cos a, sin t * sin a, cos t])).ofLp 0 * (r * (sin t * sin a))) + (g (r • !₂[sin t * cos a, sin t * sin a, cos t])).ofLp 1 * (r * (sin t * cos a)) = sin t * (r * (-((g (r • !₂[sin t * cos a, sin t * sin a, cos t])).ofLp 0 * sin a) + (g (r • !₂[sin t * cos a, sin t * sin a, cos t])).ofLp 1 * cos a)) -/ ring)
    --> ⊢ (S2.I fun y => U r y - S2.I (U r)) = 0
    · show S2.I (fun y => U r y + -S2.I (U r)) = 0
      rw [S2.add (by fun_prop) continuous_const, S2c]; /-> ⊢ S2.I (U r) + -S2.I (U r) = 0 -/ simp
  have e : ∑ k ∈ Finset.range K, (∫ x, G k ‖x‖ * u x)^2 = (4*π) * ((4*π) * ∑ k ∈ Finset.range K, (∫ r in (0:ℝ)..R, r^2 * G k r * S2.I (U r))^2) := by
    simp only [Finset.mul_sum]
    --> ⊢ … = ∑ i ∈ Finset.range K, 4 * π * (4 * π * (∫ (r : ℝ) in 0..R, r ^ 2 * G i r * S2.I (U r)) ^ 2)
    refine Finset.sum_congr rfl fun k hk => ?_
    --> k : ℕ;  hk : k ∈ Finset.range K
    --> ⊢ (∫ (x : Space), G k ‖x‖ * u x) ^ 2 = 4 * π * (4 * π * (∫ (r : ℝ) in 0..R, r ^ 2 * G k r * S2.I (U r)) ^ 2)
    rw [sphe (cG k) cu hR (oG k (by simpa using hk))]; /-> ⊢ (4 * π * ∫ (r : ℝ) in 0..R, r ^ 2 * G k r * S2.I fun y => u (r • om y)) ^ 2 = … -/ ring
  rw [e, inv_mul_cancel_left₀ (by positivity)]
  --> ⊢ 0 ≤ (∫ (x : Space), W x) + 4 * π * ∑ k ∈ Finset.range K, (∫ (r : ℝ) in 0..R, r ^ 2 * G k r * S2.I (U r)) ^ 2
  clear_value U V T
  obtain ⟨m, hm⟩ : ∃ m : ℝ → ℝ, ∀ r, S2.I (U r) = m r := ⟨_, fun _ => rfl⟩
  obtain ⟨n, hn⟩ : ∃ m : ℝ → ℝ, ∀ r, S2.I (V r) = m r := ⟨_, fun _ => rfl⟩
  have cm := S2.cont cU; have cn := S2.cont cV; have d := S2.der cU cV dU
  --> cm : Continuous fun r => S2.I (U r);  cn : Continuous fun r => S2.I (V r)
  --> d : ∀ (r : ℝ), HasDerivAt (fun r => S2.I (U r)) (S2.I (V r)) r
  simp only [hm, hn] at cm cn d ⊢
  --> cm : Continuous fun r => m r;  cn : Continuous fun r => n r
  --> d : ∀ (r : ℝ), HasDerivAt (fun r => m r) (n r) r
  --> ⊢ 0 ≤ (∫ (x : Space), W x) + 4 * π * ∑ x ∈ Finset.range K, (∫ (r : ℝ) in 0..R, r ^ 2 * G x r * m r) ^ 2
  have a := r0 m n cn d
  --> a : 0 ≤ (∫ (r : ℝ) in 0..R, A r * r ^ 2 * n r ^ 2 + B r * r * (m r * n r) + C r * m r ^ 2) + ∑ k ∈ Finset.range K, (∫ (r : ℝ) in 0..R, (fun k r => r ^ 2 * G k r) k r * m r) ^ 2
  have c := S2.nn fun y => r1 (fun r => U r y - m r) (fun r => V r y - n r) (by fun_prop) fun r => (dU r y).sub (d r)
  --> c : 0 ≤ S2.I fun y => (∫ (r : ℝ) in 0..R, A r * r ^ 2 * (V r y - n r) ^ 2 + B r * r * ((U r y - m r) * (V r y - n r)) + (fun r => C r + 2 * b r) r * (U r y - m r) ^ 2) + ∑ k ∈ Finset.range 0, (∫ (r : ℝ) in 0..R, G' k r * (U r y - m r)) ^ 2
  simp only [Finset.sum_range_zero, add_zero] at c
  --> c : 0 ≤ S2.I fun y => ∫ (r : ℝ) in 0..R, … + (C r + 2 * b r) * (U r y - m r) ^ 2
  rw [← S2.swap (by fun_prop)] at c
  --> c : 0 ≤ ∫ (r : ℝ) in 0..R, S2.I fun y => …
  refine le_trans ?_ (add_le_add s le_rfl)
  --> ⊢ 0 ≤ (4 * π * ∫ (r : ℝ) in 0..R, S2.I fun y => A r * r ^ 2 * V r y ^ 2 + B r * r * (U r y * V r y) + C r * U r y ^ 2 + b r * T r y) + …
  rw [← mul_add]
  --> ⊢ 0 ≤ 4 * π * ((∫ (r : ℝ) in 0..R, …) + …)
  refine mul_nonneg (by positivity) ((add_nonneg c a).trans ?_)
  --> ⊢ (∫ (r : ℝ) in 0..R, S2.I fun y => A r * r ^ 2 * (V r y - n r) ^ 2 + B r * r * ((U r y - m r) * (V r y - n r)) + (C r + 2 * b r) * (U r y - m r) ^ 2) + ((∫ (r : ℝ) in 0..R, A r * r ^ 2 * n r ^ 2 + B r * r * (m r * n r) + C r * m r ^ 2) + ∑ k ∈ Finset.range K, (∫ (r : ℝ) in 0..R, (fun k r => r ^ 2 * G k r) k r * m r) ^ 2) ≤ … + …
  rw [← add_assoc, add_le_add_iff_right, ← intervalIntegral.integral_add (Continuous.intervalIntegrable (by fun_prop) _ _) (Continuous.intervalIntegrable (by fun_prop) _ _)]
  --> ⊢ ∫ (x : ℝ) in 0..R, (S2.I fun y => A x * x ^ 2 * (V x y - n x) ^ 2 + B x * x * ((U x y - m x) * (V x y - n x)) + (C x + 2 * b x) * (U x y - m x) ^ 2) + (A x * x ^ 2 * n x ^ 2 + B x * x * (m x * n x) + C x * m x ^ 2) ≤ ∫ (r : ℝ) in 0..R, …
  refine intervalIntegral.integral_mono_on_of_le_Ioo hR (Continuous.intervalIntegrable (by fun_prop) _ _) (Continuous.intervalIntegrable (by fun_prop) _ _) fun r hr => ?_
  --> r : ℝ;  hr : r ∈ Ioo 0 R
  --> ⊢ (S2.I fun y => A r * r ^ 2 * (V r y - n r) ^ 2 + B r * r * ((U r y - m r) * (V r y - n r)) + (C r + 2 * b r) * (U r y - m r) ^ 2) + (A r * r ^ 2 * n r ^ 2 + B r * r * (m r * n r) + C r * m r ^ 2) ≤ …
  have p := mul_le_mul_of_nonneg_left (P r) (pb r hr)
  --> p : b r * (2 * S2.I fun y => (U r y - S2.I (U r)) ^ 2) ≤ b r * S2.I (T r)
  simp (disch := fun_prop) only [Av.add, Av.mul]
  --> ⊢ (((A r * r ^ 2 * S2.I fun y => (V r y - n r) ^ 2) + B r * r * S2.I fun y => (U r y - m r) * (V r y - n r)) + (C r + 2 * b r) * S2.I fun y => (U r y - m r) ^ 2) + … ≤ (((A r * r ^ 2 * S2.I fun y => V r y ^ 2) + B r * r * S2.I fun y => U r y * V r y) + C r * S2.I fun y => U r y ^ 2) + b r * S2.I (T r)
  have x : Continuous (U r) := by fun_prop
  have y : Continuous (V r) := by fun_prop
  simp only [← hm, ← hn, S2.var S2c x, S2.var S2c y, S2.quad S2c x y] at p ⊢
  --> p : b r * (2 * ((S2.I fun y => U r y ^ 2) - S2.I (U r) ^ 2)) ≤ b r * S2.I (T r)
  --> ⊢ A r * r ^ 2 * ((S2.I fun y => V r y ^ 2) - S2.I (V r) ^ 2) + B r * r * ((S2.I fun y => U r y * V r y) - S2.I (U r) * S2.I (V r)) + (C r + 2 * b r) * ((S2.I fun y => U r y ^ 2) - S2.I (U r) ^ 2) + (A r * r ^ 2 * S2.I (V r) ^ 2 + B r * r * (S2.I (U r) * S2.I (V r)) + C r * S2.I (U r) ^ 2) ≤ …
  linarith
end

end
section
open MeasureTheory Set Real Filter Topology Function
open scoped RealInnerProductSpace
set_option maxHeartbeats 1000000
noncomputable section
abbrev Cf := Fin 34 → Space
abbrev Rs := Fin 33 → Space
instance : (volume : Measure Cf).IsAddHaarMeasure := Measure.pi.isAddHaarMeasure _
def ins (i : Fin 34) (y : Space) (z : Rs) : Cf := Fin.insertNth (α := fun _ => Space) i y z
@[simp] lemma ins1 (i y z) : ins i y z i = y := by simp [ins]
@[simp] lemma ins2 (i y z w) : update (ins i y z) i w = ins i w z := by simp [ins]
lemma insI (i) (G : Cf → ℝ) : Integrable (fun p : Space × Rs => G (ins i p.1 p.2)) (volume.prod volume) ↔ Integrable G :=
  (volume_preserving_piFinSuccAbove (fun _ : Fin 34 => Space) i).symm.integrable_comp_emb (MeasurableEquiv.measurableEmbedding _)
lemma insE (i) (G : Cf → ℝ) : ∫ x, G x = ∫ p : Space × Rs, G (ins i p.1 p.2) ∂(volume.prod volume) :=
  ((volume_preserving_piFinSuccAbove (fun _ : Fin 34 => Space) i).symm.integral_comp (MeasurableEquiv.measurableEmbedding _) G).symm
lemma slic (i) {G : Cf → ℝ} (h : Integrable G) (k : ∀ x, Integrable (fun y => G (update x i y)) → 0 ≤ ∫ y, G (update x i y)) : 0 ≤ ∫ x, G x := by
  rw [← insI i] at h
  --> h : Integrable (fun p => G (ins i p.1 p.2)) (volume.prod volume)
  rw [insE i, integral_prod_symm _ h]
  --> ⊢ 0 ≤ ∫ (y : Rs) (x : Space), G (ins i (x, y).1 (x, y).2)
  apply integral_nonneg_of_ae
  --> ⊢ 0 ≤ᵐ[volume] fun x => ∫ (x_1 : Space), G (ins i (x_1, x).1 (x_1, x).2)
  filter_upwards [h.prod_left_ae] with z hz
  --> z : Rs;  hz : Integrable (fun x => G (ins i x z)) volume  ⊢ 0 z ≤ ∫ (x : Space), G (ins i x z)
  simpa using k (ins i 0 z) (by simpa using hz)
def Gr (ψ : Cf → ℝ) (i : Fin 34) (x : Cf) : Space := WithLp.toLp 2 fun k => fderiv ℝ ψ x (Pi.single i (EuclideanSpace.single k 1))
lemma Gr_in (ψ i x v) : ⟪Gr ψ i x, v⟫ = fderiv ℝ ψ x (Pi.single i v) := by
  have : v = v 0 • EuclideanSpace.single 0 1 + v 1 • EuclideanSpace.single 1 1 + v 2 • EuclideanSpace.single 2 1 := by
    ext k; /-> k : Fin 3  ⊢ v.ofLp k = (… + …).ofLp k -/ fin_cases k <;> simp
  conv_rhs => rw [this]
  --> ⊢ ⟪Gr ψ i x, v⟫ = (fderiv ℝ ψ x) (Pi.single i (v.ofLp 0 • EuclideanSpace.single 0 1 + v.ofLp 1 • EuclideanSpace.single 1 1 + v.ofLp 2 • EuclideanSpace.single 2 1))
  simp [in3, Gr, Pi.single_add, Pi.single_smul, mul_comm]
abbrev Sm {E F : Type} [NormedAddCommGroup E] [NormedSpace ℝ E] [NormedAddCommGroup F] [NormedSpace ℝ F] (f : E → F) := ContDiff ℝ (⊤:ℕ∞) f
lemma smd {E F : Type} [NormedAddCommGroup E] [NormedSpace ℝ E] [NormedAddCommGroup F] [NormedSpace ℝ F] {f : E → F} (h : Sm f) (x) : HasFDerivAt f (fderiv ℝ f x) x :=
  (h.differentiable (by simp) x).hasFDerivAt
lemma Gr_sl {ψ} (h : Sm ψ) (i x y) : HasFDerivAt (fun y => ψ (update x i y)) (innerSL ℝ (Gr ψ i (update x i y))) y := by
  refine ((smd h _).comp y (hasFDerivAt_update (𝕜 := ℝ) x (i := i) y)).congr_fderiv ?_
  --> ⊢ fderiv ℝ ψ (update x i y) ∘SL ContinuousLinearMap.pi (Pi.single i (ContinuousLinearMap.id ℝ Space)) = (innerSL ℝ) (Gr ψ i (update x i y))
  ext1 v
  --> v : Space  ⊢ (fderiv ℝ ψ (update x i y) ∘SL …) v = ((innerSL ℝ) (Gr ψ i (update x i y))) v
  simp only [innerSL_apply_apply, Gr_in, ContinuousLinearMap.comp_apply]
  --> ⊢ (fderiv ℝ ψ (update x i y)) ((ContinuousLinearMap.pi …) v) = (fderiv ℝ ψ (update x i y)) (Pi.single i v)
  congr 1; ext1 j; /-> j : Fin 34  ⊢ (ContinuousLinearMap.pi (Pi.single i (ContinuousLinearMap.id ℝ Space))) v j = Pi.single i v j -/ by_cases e : j = i <;> simp [e]
lemma Gr_at {ψ} (h : Sm ψ) (i x) : HasFDerivAt (fun y => ψ (update x i y)) (innerSL ℝ (Gr ψ i x)) (x i) := by
  simpa using Gr_sl h i x (x i)
lemma Gr_eq {ψ} (h : Sm ψ) {i x g L} (k : HasFDerivAt (𝕜 := ℝ) (fun y => ψ (update x i y)) L (x i)) (e : ∀ v, L v = ⟪g,v⟫) : Gr ψ i x = g := by
  refine ext_inner_right ℝ fun v => ?_
  --> v : Space  ⊢ ⟪Gr ψ i x, v⟫ = ⟪g, v⟫
  rw [← e, k.unique (Gr_at h i x)]; /-> ⊢ ⟪Gr ψ i x, v⟫ = ((innerSL ℝ) (Gr ψ i x)) v -/ rfl
structure Ts (ψ : Cf → ℝ) : Prop where
  s : Sm ψ
  k : HasCompactSupport ψ
lemma Gr0 {ψ x} (h : x ∉ tsupport ψ) (i) : Gr ψ i x = 0 := by
  ext k; /-> k : Fin 3  ⊢ (Gr ψ i x).ofLp k = WithLp.ofLp 0 k -/ simp [Gr, fderiv_of_notMem_tsupport ℝ h]
lemma Ts.cg {ψ} (h : Ts ψ) (i) : Continuous (Gr ψ i) := by
  have := h.s.continuous_fderiv (by simp)
  --> this : Continuous (fderiv ℝ ψ)
  unfold Gr; /-> ⊢ Continuous fun x => WithLp.toLp 2 fun k => (fderiv ℝ ψ x) (Pi.single i (EuclideanSpace.single k 1)) -/ fun_prop
lemma Ts.t1 {ψ} (h : Ts ψ) (i x) : T1 (fun y => ψ (update x i y)) (fun y => Gr ψ i (update x i y)) :=
  ⟨h.s.continuous.comp (by fun_prop), (h.cg i).comp (by fun_prop), Gr_sl h.s i x,
   h.k.comp_isClosedEmbedding (isClosedEmbedding_update x i), (HasCompactSupport.intro h.k fun x k => Gr0 k i).comp_isClosedEmbedding (isClosedEmbedding_update x i)⟩
lemma Ts.ic {ψ} (h : Ts ψ) {G : Cf → ℝ} (c : Continuous G) (z : ∀ x, ψ x = 0 → (∀ i, Gr ψ i x = 0) → G x = 0) : Integrable G :=
  c.integrable_of_hasCompactSupport (.intro h.k fun x k => z x (image_eq_zero_of_notMem_tsupport k) (Gr0 k))
lemma Ts.iv {ψ} (h : Ts ψ) {V : Cf → ℝ} (c : LocallyIntegrable V) : Integrable fun x => V x * ψ x^2 :=
  c.integrable_smul_right_of_hasCompactSupport (h.s.continuous.pow 2) (h.k.comp_left (g := fun t : ℝ => t^2) (by simp))
lemma Ts.i2 {ψ} (h : Ts ψ) : Integrable fun x => ψ x^2 := by simpa using h.iv (locallyIntegrable_const 1)
lemma Ts.ig {ψ} (h : Ts ψ) (i) : Integrable fun x => ‖Gr ψ i x‖^2 := h.ic ((h.cg i).norm.pow 2) (by intro x a b; /-> x : Cf;  a : ψ x = 0;  b : ∀ (i : Fin 34), Gr ψ i x = 0  ⊢ ‖Gr ψ i x‖ ^ 2 = 0 -/ simp [b])
lemma li3 : LocallyIntegrable fun y : Space => 1/‖y‖ := by
  refine locallyIntegrable_of_norm_le_rpow (C := 1) (α := 1) (by simp) (by simp) (.of_forall fun y => by simp [Real.rpow_neg_one]) (Measurable.aestronglyMeasurable (by fun_prop))
lemma liX (i) (c : Rs → Space) (hc : Continuous c) (V : Cf → ℝ) (e : ∀ y z, V (ins i y z) = 1/‖y - c z‖) : LocallyIntegrable V := by
  rw [locallyIntegrable_iff]
  --> ⊢ ∀ (k : Set Cf), IsCompact k → IntegrableOn V k volume
  intro K hK
  --> K : Set Cf;  hK : IsCompact K  ⊢ IntegrableOn V K volume
  rw [← integrable_indicator_iff hK.measurableSet, ← insI i]
  --> ⊢ Integrable (fun p => K.indicator V (ins i p.1 p.2)) (volume.prod volume)
  let r : Cf → Rs := fun x j => x (i.succAbove j)
  have cr : Continuous r := by fun_prop
  have re : ∀ y z, r (ins i y z) = z := by intro y z; /-> y : Space;  z : Rs -/ simp [r, ins]
  have k1 := hK.image (f := fun x => x i - c (r x)) (by fun_prop)
  --> k1 : IsCompact ((fun x => x i - c (r x)) '' K)
  have k2 := hK.image cr
  --> k2 : IsCompact (r '' K)
  have a := ((li3.integrableOn_isCompact k1).integrable_indicator k1.measurableSet)
  --> a : Integrable (((fun x => x i - c (r x)) '' K).indicator fun y => 1 / ‖y‖) volume
  have b := (((locallyIntegrable_const (μ := volume) (1:ℝ)).integrableOn_isCompact k2).integrable_indicator k2.measurableSet)
  --> b : Integrable ((r '' K).indicator fun x => 1) volume
  have m := (MeasurePreserving.id (volume : Measure Rs)).skew_product (g := fun z y => y - c z) (by unfold uncurry; fun_prop) (.of_forall fun z => map_sub_right_eq_self volume (c z))
  --> m : MeasurePreserving (fun p => (id p.1, p.2 - c p.1)) (volume.prod volume) (volume.prod volume)
  have ci : Continuous fun p : Space × Rs => ins i p.1 p.2 := by unfold ins; /-> ⊢ Continuous fun p => i.insertNth p.1 p.2 -/ fun_prop
  refine ((m.integrable_comp_of_integrable (b.mul_prod a)).swap.indicator (ci.measurable hK.measurableSet)).congr (.of_forall ?_)
  --> ⊢ ∀ (x : Space × Rs), ((fun p => ins i p.1 p.2) ⁻¹' K).indicator (((fun z => (r '' K).indicator (fun x => 1) z.1 * ((fun x => x i - c (r x)) '' K).indicator (fun y => 1 / ‖y‖) z.2) ∘ fun p => (id p.1, p.2 - c p.1)) ∘ Prod.swap) x = … x
  rintro ⟨y,z⟩
  --> y : Space;  z : Rs  ⊢ … … (y, z) = … (y, z)
  by_cases h : ins i y z ∈ K
  --> h : ins i y z ∈ K
  · have p : z ∈ r '' K := ⟨_,h,re y z⟩
    have q : y - c z ∈ (fun x => x i - c (r x)) '' K := ⟨_,h,by simp [re]⟩
    simp [h, e, indicator_of_mem p, indicator_of_mem q]
  --> h : ins i y z ∉ K
  · simp [h]
lemma liP (i) (p : Space) : LocallyIntegrable fun x : Cf => 1/‖x i - p‖ := liX i (fun _ => p) continuous_const _ (by simp)
lemma liE (i j) : LocallyIntegrable fun x : Cf => 1/‖x i - x j‖ := by
  by_cases h : j = i
  --> h : j = i
  · simpa [h] using locallyIntegrable_const (0:ℝ)
  --> h : ¬j = i
  obtain ⟨k,rfl⟩ := Fin.exists_succAbove_eq h
  --> k : Fin 33;  h : ¬i.succAbove k = i
  --> ⊢ LocallyIntegrable (fun x => 1 / ‖x i - x (i.succAbove k)‖) volume
  exact liX i (fun z => z k) (by fun_prop) _ (by simp [ins])
lemma liC {V : Cf → ℝ} (h : LocallyIntegrable V) (c : ℝ) : LocallyIntegrable fun x => c * V x := h.smul c
lemma liS {ι} [Fintype ι] {V : ι → Cf → ℝ} (h : ∀ i, LocallyIntegrable (V i)) : LocallyIntegrable fun x => ∑ i, V i x := locallyIntegrable_finset_sum _ fun i _ => h i
lemma inS {ι} [Fintype ι] {V : ι → Cf → ℝ} (h : ∀ i, Integrable (V i)) : Integrable fun x => ∑ i, V i x := integrable_finset_sum _ fun i _ => h i
lemma liM {V W : Cf → ℝ} (h : LocallyIntegrable V) (m : Measurable W) (l : ∀ x, |W x| ≤ V x) : LocallyIntegrable W :=
  h.mono m.aestronglyMeasurable (.of_forall fun x => (l x).trans (le_abs_self _))
def ZZ : Fin 11 → ℝ := ![8,6,6,7,1,1,1,1,1,1,1]
def RR : Fin 11 → Space := ![!₂[-0.901, 0.94, 0], !₂[-3.357, -0.052, 0], !₂[1.013, -0.947, 0], !₂[3.473, 0.157, 0], !₂[-3.697, -1.213, 1.684], !₂[-3.697, -1.213, -1.684], !₂[-4.641, 1.554, 0], !₂[0.808, -2.147, -1.69], !₂[0.808, -2.147, 1.69], !₂[3.689, 1.27, 1.546], !₂[3.689, 1.27, -1.546]]
lemma ZZp (b) : 0 ≤ ZZ b := by fin_cases b <;> simp [ZZ]
lemma ZZs : ∑ b, ZZ b = 34 := by simp [ZZ, Fin.sum_univ_succ]; /-> ⊢ 8 + (6 + (6 + (7 + (1 + (1 + (1 + (1 + (1 + (1 + 1))))))))) = 34 -/ norm_num
def At (y : Space) := ∑ b, ZZ b * (1/‖y - RR b‖)
def Ee (x : Cf) := ∑ i, ∑ j, 1/2 * (1/‖x i - x j‖)
def Vt (c : ℝ) (x : Cf) := Ee x - ∑ i, At (x i) + c
lemma Atp (y) : 0 ≤ At y := Finset.sum_nonneg fun b _ => mul_nonneg (ZZp b) (by positivity)
lemma Eep (x) : 0 ≤ Ee x := by unfold Ee; /-> ⊢ 0 ≤ ∑ i, ∑ j, 1 / 2 * (1 / ‖x i - x j‖) -/ positivity
lemma liA (i) : LocallyIntegrable fun x : Cf => At (x i) := liS fun _ => liC (liP _ _) _
lemma liEe : LocallyIntegrable Ee := liS fun _ => liS fun _ => liC (liE _ _) _
lemma liV (c) : LocallyIntegrable (Vt c) := (liEe.sub (liS liA)).add (locallyIntegrable_const c)
def den (c : ℝ) (ψ : Cf → ℝ) (x : Cf) := ∑ i, ‖Gr ψ i x‖^2/2 + Vt c x * ψ x^2
lemma Ts.id {ψ} (h : Ts ψ) (c) : Integrable (den c ψ) := (inS fun i => (h.ig i).div_const 2).add (h.iv (liV c))
def IsPos (c : ℝ) := ∀ ψ, Ts ψ → Pauli 17 ψ → 0 ≤ ∫ x, den c ψ x
/-- `f` is integrable, with integral at least `a`. -/
def IG (f : Cf → ℝ) (a : ℝ) := Integrable f ∧ a ≤ ∫ x, f x
lemma IG.add {f g a b} (h : IG f a) (k : IG g b) : IG (fun x => f x + g x) (a+b) := ⟨h.1.add k.1, by rw [integral_add h.1 k.1]; /-> ⊢ a + b ≤ (∫ (a : Cf), f a) + ∫ (a : Cf), g a -/ exact add_le_add h.2 k.2⟩
lemma IG.mul {f a} (h : IG f a) {c : ℝ} (k : 0 ≤ c) : IG (fun x => c * f x) (c*a) := ⟨h.1.const_mul c, by rw [integral_const_mul]; /-> ⊢ c * a ≤ c * ∫ (a : Cf), f a -/ exact mul_le_mul_of_nonneg_left h.2 k⟩
lemma IG.sum {ι} (s : Finset ι) {f : ι → Cf → ℝ} {a : ι → ℝ} (h : ∀ i ∈ s, IG (f i) (a i)) : IG (fun x => ∑ i ∈ s, f i x) (∑ i ∈ s, a i) := …  -- left out, as it's much like another proof
lemma IG.of {f : Cf → ℝ} (h : Integrable f) (c : ℝ) : IG (fun x => c * f x) (c * ∫ x, f x) := ⟨h.const_mul c, (integral_const_mul _ _).ge⟩
lemma IG.fin {f a} (h : IG f a) (k : ∀ᵐ x, f x ≤ 0) : a ≤ 0 := h.2.trans (integral_nonpos_of_ae k)
lemma Ts.hyd {ψ} (h : Ts ψ) (i) : IG (fun x => ‖Gr ψ i x‖^2/4 + (1156 - At (x i)) * ψ x^2) 0 := by
  have k : ∀ p : Space, IG (fun x => ‖Gr ψ i x‖^2/4 + (1156 - 34 * (1/‖x i - p‖)) * ψ x^2) 0 := by
    intro p
    --> p : Space
    have I : Integrable fun x => ‖Gr ψ i x‖^2/4 + (1156 - 34 * (1/‖x i - p‖)) * ψ x^2 := ((h.ig i).div_const 4).add (h.iv ((locallyIntegrable_const 1156).sub (liC (liP i p) 34)))
    refine ⟨I, slic i I fun x k => ?_⟩
    --> x : Fin 34 → Space
    --> k : Integrable (fun y => ‖Gr ψ i (update x i y)‖ ^ 2 / 4 + (1156 - 34 * (1 / ‖update x i y i - p‖)) * ψ (update x i y) ^ 2) volume
    --> ⊢ 0 ≤ ∫ (y : Space), ‖Gr ψ i (update x i y)‖ ^ 2 / 4 + (1156 - 34 * (1 / ‖update x i y i - p‖)) * ψ (update x i y) ^ 2
    rw [← integral_add_right_eq_self _ p]
    --> ⊢ 0 ≤ ∫ (x_1 : Space), ‖Gr ψ i (update x i (x_1 + p))‖ ^ 2 / 4 + (1156 - 34 * (1 / ‖update x i (x_1 + p) i - p‖)) * ψ (update x i (x_1 + p)) ^ 2 ∂volume
    replace k := k.comp_add_right p
    --> k : Integrable (fun t => ‖Gr ψ i (update x i (t + p))‖ ^ 2 / 4 + (1156 - 34 * (1 / ‖update x i (t + p) i - p‖)) * ψ (update x i (t + p)) ^ 2) volume
    simp only [update_self, add_sub_cancel_right, mul_one_div] at k ⊢
    --> k : Integrable (fun t => … + (1156 - 34 / ‖t‖) * ψ (update x i (t + p)) ^ 2) volume
    --> ⊢ 0 ≤ ∫ (x_1 : Space), … + (1156 - 34 / ‖x_1‖) * ψ (update x i (x_1 + p)) ^ 2 ∂volume
    exact hyd1 ((h.t1 i x).shift p) k
  convert IG.sum Finset.univ fun b _ => (k (RR b)).mul (div_nonneg (ZZp b) (show (0:ℝ) ≤ 34 by norm_num)) using 1
  --> ⊢ … = fun x => ∑ i_1, ZZ i_1 / 34 * (‖Gr ψ i x‖ ^ 2 / 4 + (1156 - 34 * (1 / ‖x i - RR i_1‖)) * ψ x ^ 2)
  · ext x; simp [At, Fin.sum_univ_succ, ZZ]; /-> x : Cf  ⊢ (long) -/ ring
  --> ⊢ 0 = ∑ i, ZZ i / 34 * 0
  · simp

lemma permI (σ : Equiv.Perm (Fin 34)) {f : Cf → ℝ} (h : Integrable f) : Integrable (fun x : Cf => f (x ∘ σ)) ∧ ∫ x : Cf, f (x ∘ σ) = ∫ x, f x := by
  have m := (volume_measurePreserving_piCongrLeft (fun _ : Fin 34 => Space) σ).symm
  --> m : MeasurePreserving (⇑(MeasurableEquiv.piCongrLeft (fun x => Space) σ).symm) volume volume
  exact ⟨m.integrable_comp_of_integrable h, m.integral_comp (MeasurableEquiv.measurableEmbedding _) f⟩
lemma den_perm {ψ} (h : Sm ψ) (σ : Equiv.Perm (Fin 34)) (c s : ℝ) (x) : den c (fun x => s * ψ (x ∘ σ)) x = s^2 * den c ψ (x ∘ σ) := by
  have g : ∀ i, Gr (fun x => s * ψ (x ∘ σ)) (σ i) x = s • Gr ψ i (x ∘ σ) := fun i => by
    --> i : Fin 34  ⊢ Gr (fun x => s * ψ (x ∘ ⇑σ)) (σ i) x = s • Gr ψ i (x ∘ ⇑σ)
    refine Gr_eq (L := s • innerSL ℝ (Gr ψ i (x ∘ σ))) (contDiff_const.mul (h.comp (contDiff_pi.2 fun j => contDiff_apply ℝ Space (σ j)))) ?_ (by simp [inner_smul_left])
    --> ⊢ HasFDerivAt (fun y => s * (ψ ∘ fun x j => x (σ j)) (update x (σ i) y)) (s • (innerSL ℝ) (Gr ψ i (x ∘ ⇑σ))) (x (σ i))
    show HasFDerivAt (fun y => s * ψ (update x (σ i) y ∘ σ)) _ _
    --> ⊢ HasFDerivAt (fun y => s * ψ (update x (σ i) y ∘ ⇑σ)) (s • (innerSL ℝ) (Gr ψ i (x ∘ ⇑σ))) (x (σ i))
    simpa [update_comp_equiv] using (Gr_at h i (x ∘ σ)).const_mul s
  have v : Vt c (x ∘ σ) = Vt c x := by
    unfold Vt Ee; congr 2
    --> ⊢ ∑ i, ∑ j, 1 / 2 * (1 / ‖(x ∘ ⇑σ) i - (x ∘ ⇑σ) j‖) = ∑ i, ∑ j, 1 / 2 * (1 / ‖x i - x j‖)
    · exact Fintype.sum_equiv σ _ _ fun i => Fintype.sum_equiv σ _ _ fun j => rfl
    --> ⊢ ∑ i, At ((x ∘ ⇑σ) i) = ∑ i, At (x i)
    · exact Fintype.sum_equiv σ _ _ fun i => rfl
  unfold den
  --> ⊢ ∑ i, ‖Gr (fun x => s * ψ (x ∘ ⇑σ)) i x‖ ^ 2 / 2 + Vt c x * (fun x => s * ψ (x ∘ ⇑σ)) x ^ 2 = s ^ 2 * (∑ i, ‖Gr ψ i (x ∘ ⇑σ)‖ ^ 2 / 2 + Vt c (x ∘ ⇑σ) * ψ (x ∘ ⇑σ) ^ 2)
  rw [← Equiv.sum_comp σ]
  --> ⊢ ∑ i, ‖Gr (fun x => s * ψ (x ∘ ⇑σ)) (σ i) x‖ ^ 2 / 2 + … = …
  simp only [g, v, norm_smul, mul_pow, norm_eq_abs, sq_abs, mul_div_assoc, ← Finset.mul_sum]; /-> ⊢ s ^ 2 * ∑ i, ‖Gr ψ i (x ∘ ⇑σ)‖ ^ 2 / 2 + Vt c x * (s ^ 2 * ψ (x ∘ ⇑σ) ^ 2) = s ^ 2 * (∑ i, ‖Gr ψ i (x ∘ ⇑σ)‖ ^ 2 / 2 + Vt c x * ψ (x ∘ ⇑σ) ^ 2) -/ ring
def Same (i j : Fin 34) : Prop := i.val < 17 ↔ j.val < 17
lemma far {c} (P : IsPos c) {θ} (h : Ts θ) (i) (an : ∀ a b, a ≠ i → b ≠ i → a ≠ b → Same a b → ∀ x, θ (x ∘ Equiv.swap a b) = -θ x)
    (su : ∀ x, θ x ≠ 0 → ∀ j, j ≠ i → ‖x j‖ + 1 ≤ ‖x i‖) : 0 ≤ ∫ x, den c θ x := by
  classical
  let s : Fin 34 → ℝ := fun j => if j = i then 1 else if Same i j then -1 else 0
  let T := fun j (x : Cf) => s j * θ (x ∘ Equiv.swap i j)
  have tT : ∀ j, Ts (T j) := fun j => ⟨contDiff_const.mul (h.s.comp (contDiff_pi.2 fun k => contDiff_apply ℝ Space _)),
    (h.k.comp_homeomorph (Homeomorph.piCongrLeft (Y := fun _ : Fin 34 => Space) (Equiv.swap i j)).symm).mul_left⟩
  have k1 : ∀ b, i ≠ b → Same i b → ∀ x j, T j (x ∘ Equiv.swap i b) = -T (Equiv.swap i b j) x := by
    intro b n m x j
    --> b : Fin 34;  n : i ≠ b;  m : Same i b;  x : Fin 34 → Space;  j : Fin 34
    by_cases e : j = i
    --> e : j = i
    · simp [e, T, s, m, n.symm]
    --> e : ¬j = i
    by_cases f : j = b
    --> f : j = b
    · simp [f, T, s, m, n.symm, comp_def]
    --> f : ¬j = b
    rw [Equiv.swap_apply_of_ne_of_ne e f]
    --> ⊢ T j (x ∘ ⇑(Equiv.swap i b)) = -T j x
    by_cases g : Same i j
    --> g : Same i j
    · simp only [T]
      --> ⊢ s j * θ ((x ∘ ⇑(Equiv.swap i b)) ∘ ⇑(Equiv.swap i j)) = -(s j * θ (x ∘ ⇑(Equiv.swap i j)))
      rw [← mul_neg, ← an j b e n.symm f (g.symm.trans m)]
      --> ⊢ s j * θ ((x ∘ ⇑(Equiv.swap i b)) ∘ ⇑(Equiv.swap i j)) = s j * θ ((x ∘ ⇑(Equiv.swap i j)) ∘ ⇑(Equiv.swap j b))
      congr 2; ext1 k; simp only [comp]; congr 1; /-> k : Fin 34  ⊢ (Equiv.swap i b) ((Equiv.swap i j) k) = (Equiv.swap i j) ((Equiv.swap j b) k) -/ grind
    --> g : ¬Same i j
    · simp [T, s, e, g]
  have k2 : ∀ a b, a ≠ b → Same a b → ∀ x j, T j (x ∘ Equiv.swap a b) = -T (Equiv.swap a b j) x := by
    intro a b n m x j
    --> a b : Fin 34;  n : a ≠ b;  m : Same a b;  x : Fin 34 → Space;  j : Fin 34
    by_cases e : a = i
    --> e : a = i
    · subst e; /-> an : ∀ (a_1 b : Fin 34), a_1 ≠ a → b ≠ a → a_1 ≠ b → Same a_1 b → ∀ (x : Fin 34 → Space), θ (x ∘ ⇑(Equiv.swap a_1 b)) = -θ x;  su : ∀ (x : Cf), θ x ≠ 0 → ∀ (j : Fin 34), j ≠ a → ‖x j‖ + 1 ≤ ‖x a‖;  k1 : ∀ (b : Fin 34), a ≠ b → Same a b → ∀ (x : Fin 34 → Space) (j : Fin 34), T j (x ∘ ⇑(Equiv.swap a b)) = -T ((Equiv.swap a b) j) x -/ exact k1 b n m x j
    --> e : ¬a = i
    by_cases f : b = i
    --> f : b = i
    · subst f; rw [Equiv.swap_comm]; /-> an : ∀ (a b_1 : Fin 34), a ≠ b → b_1 ≠ b → a ≠ b_1 → Same a b_1 → ∀ (x : Fin 34 → Space), θ (x ∘ ⇑(Equiv.swap a b_1)) = -θ x;  su : ∀ (x : Cf), θ x ≠ 0 → ∀ (j : Fin 34), j ≠ b → ‖x j‖ + 1 ≤ ‖x b‖;  k1 : ∀ (b_1 : Fin 34), b ≠ b_1 → Same b b_1 → ∀ (x : Fin 34 → Space) (j : Fin 34), T j (x ∘ ⇑(Equiv.swap b b_1)) = -T ((Equiv.swap b b_1) j) x;  e : ¬a = b  ⊢ T j (x ∘ ⇑(Equiv.swap b a)) = -T ((Equiv.swap b a) j) x -/ exact k1 a n.symm m.symm x j
    --> f : ¬b = i
    simp only [T]
    --> ⊢ s j * θ ((x ∘ ⇑(Equiv.swap a b)) ∘ ⇑(Equiv.swap i j)) = -(s ((Equiv.swap a b) j) * θ (x ∘ ⇑(Equiv.swap i ((Equiv.swap a b) j))))
    rw [← mul_neg, ← an a b e f n m]
    --> ⊢ … = s ((Equiv.swap a b) j) * θ (… ∘ ⇑(Equiv.swap a b))
    congr 1
    --> ⊢ s j = s ((Equiv.swap a b) j)
    · have : Same i a ↔ Same i b := by unfold Same at *; /-> an : ∀ (a b : Fin 34), a ≠ i → b ≠ i → a ≠ b → (↑a < 17 ↔ ↑b < 17) → …;  k1 : ∀ (b : Fin 34), i ≠ b → (↑i < 17 ↔ ↑b < 17) → …;  m : ↑a < 17 ↔ ↑b < 17  ⊢ (↑i < 17 ↔ ↑a < 17) ↔ (↑i < 17 ↔ ↑b < 17) -/ tauto
      simp only [s]; clear * - this e f; /-> ⊢ (if j = i then 1 else if Same i j then -1 else 0) = if (Equiv.swap a b) j = i then 1 else if Same i ((Equiv.swap a b) j) then -1 else 0 -/ grind
    --> ⊢ θ ((x ∘ ⇑(Equiv.swap a b)) ∘ ⇑(Equiv.swap i j)) = θ ((x ∘ ⇑(Equiv.swap i ((Equiv.swap a b) j))) ∘ ⇑(Equiv.swap a b))
    · congr 1; ext1 k; simp only [comp]; congr 1; clear * - e f; /-> k : Fin 34  ⊢ (Equiv.swap a b) ((Equiv.swap i j) k) = (Equiv.swap i ((Equiv.swap a b) j)) ((Equiv.swap a b) k) -/ grind
  have p := P (fun x => ∑ j, T j x) ⟨ContDiff.sum fun j _ => (tT j).s, .intro (isCompact_iUnion fun j => (tT j).k) fun x k => Finset.sum_eq_zero fun j _ => image_eq_zero_of_notMem_tsupport fun l => k (mem_iUnion.2 ⟨j,l⟩)⟩
    (fun a b n m x => by
      --> a b : Fin 34;  n : a ≠ b;  m : ↑a < 17 ↔ ↑b < 17;  x : Fin 34 → Space
      --> ⊢ (fun x => ∑ j, T j x) (x ∘ ⇑(Equiv.swap a b)) = -(fun x => ∑ j, T j x) x
      simp only [k2 a b n m, Finset.sum_neg_distrib]; /-> ⊢ -∑ x_1, T ((Equiv.swap a b) x_1) x = -∑ j, T j x -/ rw [Equiv.sum_comp (Equiv.swap a b) (T · x)])
  --> p : 0 ≤ ∫ (x : Cf), den c (fun x => ∑ j, T j x) x
  have e : ∀ x, den c (fun x => ∑ j, T j x) x = ∑ j, den c (T j) x := by
    intro x
    --> x : Cf
    obtain ⟨j, hj⟩ := Finite.exists_max fun j => ‖x j‖
    --> j : Fin 34;  hj : ∀ (x_1 : Fin 34), ‖x x_1‖ ≤ ‖x j‖
    have z : ∀ k, k ≠ j → T k =ᶠ[𝓝 x] fun _ => 0 := by
      intro k n
      --> k : Fin 34;  n : k ≠ j
      filter_upwards [(isOpen_lt (f := fun y : Cf => ‖y k‖) (g := fun y => ‖y j‖+1) (by fun_prop) (by fun_prop)).mem_nhds (x := x) (show ‖x k‖ < ‖x j‖+1 by linarith [hj k])] with y hy
      --> y : Cf;  hy : ‖y k‖ < ‖y j‖ + 1  ⊢ T k y = 0
      refine mul_eq_zero_of_right _ (by_contra fun q => ?_)
      --> q : ¬θ (y ∘ ⇑(Equiv.swap i k)) = 0  ⊢ False
      have := su _ q (Equiv.swap i k j) (by clear * - n; /-> ⊢ (Equiv.swap i k) j ≠ i -/ grind)
      --> this : ‖(y ∘ ⇑(Equiv.swap i k)) ((Equiv.swap i k) j)‖ + 1 ≤ ‖(y ∘ ⇑(Equiv.swap i k)) i‖
      simp at this; /-> this : ‖y j‖ + 1 ≤ ‖y k‖ -/ linarith
    --> z : ∀ (k : Fin 34), k ≠ j → T k =ᶠ[𝓝 x] fun x => 0
    have co : ∀ f g, f =ᶠ[𝓝 x] g → den c f x = den c g x := fun f g e => by simp only [den, Gr, e.fderiv_eq, e.eq_of_nhds]
    rw [Fintype.sum_eq_single j fun k n => by rw [co _ _ (z k n)]; /-> k : Fin 34;  n : k ≠ j  ⊢ den c (fun x => 0) x = 0 -/ simp [den, Gr, no3]]
    --> ⊢ den c (fun x => ∑ j, T j x) x = den c (T j) x
    apply co
    --> ⊢ (fun x => ∑ j, T j x) =ᶠ[𝓝 x] T j
    filter_upwards [eventually_all.2 fun k => eventually_imp_distrib_left.2 (z k)] with y hy using Fintype.sum_eq_single j hy
  simp only [e] at p
  --> p : 0 ≤ ∫ (x : Cf), ∑ j, den c (T j) x
  simp only [T, den_perm h.s] at p
  --> p : 0 ≤ ∫ (x : Cf), ∑ x_1, s x_1 ^ 2 * den c θ (x ∘ ⇑(Equiv.swap i x_1))
  rw [integral_finset_sum _ fun j _ => (permI _ (h.id c)).1.const_mul _] at p
  --> p : 0 ≤ ∑ i_1, ∫ (a : Cf), s i_1 ^ 2 * den c θ (a ∘ ⇑(Equiv.swap i i_1))
  simp only [integral_const_mul, (permI _ (h.id c)).2, ← Finset.sum_mul] at p
  --> p : 0 ≤ (∑ i, s i ^ 2) * ∫ (x : Cf), den c θ x
  exact nonneg_of_mul_nonneg_right p (Finset.sum_pos' (fun _ _ => sq_nonneg _) ⟨i, by simp, by simp [s]⟩)
lemma sqI {f : Space → ℝ} (c : Continuous f) (k : HasCompactSupport f) : Integrable fun y => f y^2 :=
  Continuous.integrable_of_hasCompactSupport (by fun_prop) (.intro k fun x h => by simp [image_eq_zero_of_notMem_tsupport h])
lemma bumps : ∃ C : ℝ, ∀ t > (0:ℝ), ∃ f : Space → ℝ, Sm f ∧ HasCompactSupport f ∧ (∀ y, f y ≠ 0 → 2/t ≤ ‖y‖) ∧ 0 < ∫ y, f y^2 ∧ ∫ y, ‖fderiv ℝ f y‖^2 = C * t^2 * ∫ y, f y^2 := by
  obtain ⟨p,hp⟩ := exists_norm_eq Space (show (0:ℝ) ≤ 4 by norm_num)
  --> p : Space;  hp : ‖p‖ = 4
  let b : ContDiffBump p := ⟨1,2,one_pos,one_lt_two⟩
  have bp : 0 < ∫ y, b y^2 := integral_pos_of_integrable_nonneg_nonzero (x := p) (b.continuous.pow 2) (sqI b.continuous b.hasCompactSupport) (fun _ => sq_nonneg _)
    (by simp [b.one_of_mem_closedBall (Metric.mem_closedBall_self b.rIn_pos.le)])
  refine ⟨(∫ y, ‖fderiv ℝ b y‖^2) / ∫ y, b y^2, fun t ht => ⟨fun y => b (t • y), b.contDiff.comp (by fun_prop), b.hasCompactSupport.comp_smul ht.ne', fun y h => ?_, ?_⟩⟩
  --> t : ℝ;  ht : t > 0;  y : Space;  h : (fun y => ↑b (t • y)) y ≠ 0  ⊢ 2 / t ≤ ‖y‖
  · have : t • y ∈ Metric.ball p 2 := b.support_eq.subset h
    rw [mem_ball_iff_norm'] at this
    --> this : ‖p - t • y‖ < 2
    have k := norm_sub_norm_le p (t • y)
    --> k : ‖p‖ - ‖t • y‖ ≤ ‖p - t • y‖
    rw [norm_smul, norm_of_nonneg ht.le] at k
    --> k : ‖p‖ - t * ‖y‖ ≤ ‖p - t • y‖
    rw [div_le_iff₀ ht]; /-> ⊢ 2 ≤ ‖y‖ * t -/ linarith
  --> t : ℝ;  ht : t > 0
  --> ⊢ 0 < ∫ (y : Space), (fun y => ↑b (t • y)) y ^ 2 ∧ ∫ (y : Space), ‖fderiv ℝ (fun y => ↑b (t • y)) y‖ ^ 2 = ((∫ (y : Space), ‖fderiv ℝ (↑b) y‖ ^ 2) / ∫ (y : Space), ↑b y ^ 2) * t ^ 2 * ∫ (y : Space), (fun y => ↑b (t • y)) y ^ 2
  · simp only [fderiv_comp_smul, norm_smul, mul_pow, integral_const_mul, norm_of_nonneg ht.le]
    --> ⊢ 0 < ∫ (y : Space), ↑b (t • y) ^ 2 ∧ t ^ 2 * ∫ (a : Space), ‖fderiv ℝ (↑b) (t • a)‖ ^ 2 = … * ∫ (y : Space), ↑b (t • y) ^ 2
    rw [Measure.integral_comp_smul volume (fun y => b y^2), Measure.integral_comp_smul volume (fun y => ‖fderiv ℝ b y‖^2)]
    --> ⊢ 0 < |(t ^ Module.finrank ℝ Space)⁻¹| • ∫ (x : Space), ↑b x ^ 2 ∧ t ^ 2 * |(t ^ Module.finrank ℝ Space)⁻¹| • ∫ (x : Space), ‖fderiv ℝ (↑b) x‖ ^ 2 = … * |(t ^ Module.finrank ℝ Space)⁻¹| • ∫ (x : Space), ↑b x ^ 2
    simp only [smul_eq_mul]
    --> ⊢ 0 < |(t ^ Module.finrank ℝ Space)⁻¹| * ∫ (x : Space), ↑b x ^ 2 ∧ t ^ 2 * (|(t ^ Module.finrank ℝ Space)⁻¹| * …) = ((∫ (x : Space), ‖fderiv ℝ (↑b) x‖ ^ 2) / ∫ (x : Space), ↑b x ^ 2) * t ^ 2 * (|(t ^ Module.finrank ℝ Space)⁻¹| * ∫ (x : Space), ↑b x ^ 2)
    exact ⟨by positivity, by field_simp⟩
def own (ψ : Cf → ℝ) (i) (x : Cf) := ‖Gr ψ i x‖^2/2 + (∑ j, 1/‖x i - x j‖ - At (x i)) * ψ x^2
lemma rest_eq (c ψ i x) : den c ψ x - own ψ i x = ∑ j, ‖Gr ψ (i.succAbove j) x‖^2/2 +
    (1/2 * ∑ j, ∑ k, 1/‖x (i.succAbove j) - x (i.succAbove k)‖ - ∑ j, At (x (i.succAbove j)) + c) * ψ x^2 := by
  simp only [den, own, Vt, Ee, Fin.sum_univ_succAbove _ i, Finset.sum_add_distrib, ← Finset.mul_sum, sub_self, norm_zero, div_zero, norm_sub_rev (x (i.succAbove _)) (x i)]
  ring
lemma removal {c} (P : IsPos c) {ψ} (h : Ts ψ) (pa : Pauli 17 ψ) (i) {w : Space → ℝ} (cw : Continuous w) (pw : ∀ y, 0 ≤ w y) {B} (bw : ∀ y, ‖w y‖ ≤ B) :
    IG (fun x => w (x i) * (den c ψ x - own ψ i x)) 0 := by
  have I : Integrable fun x => den c ψ x - own ψ i x := (h.id c).sub (((h.ig i).div_const 2).add (h.iv ((liS (liE i)).sub (liA i))))
  have J : Integrable fun x => w (x i) * (den c ψ x - own ψ i x) := I.bdd_mul (Continuous.aestronglyMeasurable (by fun_prop)) (.of_forall fun x => bw _)
  refine ⟨J, ?_⟩
  --> ⊢ 0 ≤ ∫ (x : Cf), (fun x => w (x i) * (den c ψ x - own ψ i x)) x
  rw [insE i, integral_prod _ ((insI i _).2 J)]
  --> ⊢ 0 ≤ ∫ (x : Space) (y : Rs), w (ins i (x, y).1 (x, y).2 i) * (den c ψ (ins i (x, y).1 (x, y).2) - own ψ i (ins i (x, y).1 (x, y).2))
  apply integral_nonneg_of_ae
  --> ⊢ 0 ≤ᵐ[volume] fun x => ∫ (y : Rs), …
  filter_upwards [((insI i _).2 I).prod_right_ae, ((insI i _).2 h.i2).prod_right_ae] with y i1 i2
  --> y : Space;  i1 : Integrable (fun y_1 => den c ψ (ins i y y_1) - own ψ i (ins i y y_1)) volume
  --> i2 : Integrable (fun y_1 => ψ (ins i y y_1) ^ 2) volume
  --> ⊢ 0 y ≤ ∫ (y_1 : Rs), w (ins i y y_1 i) * (den c ψ (ins i y y_1) - own ψ i (ins i y y_1))
  simp only [ins1, integral_const_mul]
  --> ⊢ 0 y ≤ w y * ∫ (a : Rs), den c ψ (ins i y a) - own ψ i (ins i y a)
  refine mul_nonneg (pw y) ?_
  --> ⊢ 0 ≤ ∫ (a : Rs), den c ψ (ins i y a) - own ψ i (ins i y a)
  obtain ⟨C,hC⟩ := bumps
  --> C : ℝ
  --> hC : ∀ t > 0, ∃ f, Sm f ∧ HasCompactSupport f ∧ (∀ (y : Space), f y ≠ 0 → 2 / t ≤ ‖y‖) ∧ 0 < ∫ (y : Space), f y ^ 2 ∧ ∫ (y : Space), ‖fderiv ℝ f y‖ ^ 2 = C * t ^ 2 * ∫ (y : Space), f y ^ 2
  obtain ⟨R,hR,o⟩ := h.k.exists_pos_le_norm
  --> R : ℝ;  hR : 0 < R;  o : ∀ (x : Cf), R ≤ ‖x‖ → ψ x = 0
  have bd : ∀ x, ψ (update x i y) ≠ 0 → ∀ j, j ≠ i → ‖x j‖ ≤ R := fun x k j n => by
    --> x : Fin 34 → Space;  k : ψ (update x i y) ≠ 0;  j : Fin 34;  n : j ≠ i  ⊢ ‖x j‖ ≤ R
    simpa [n] using (norm_le_pi_norm (update x i y) j).trans (not_le.1 (mt (o _) k)).le
  refine ge_of_tendsto (x := 𝓝[>] (0:ℝ)) (f := fun t => (∫ z, den c ψ (ins i y z) - own ψ i (ins i y z)) + (C*t^2/2+34*t) * ∫ z, ψ (ins i y z)^2)
    ((Continuous.tendsto' (by fun_prop) _ _ (by simp)).mono_left nhdsWithin_le_nhds) ?_
  --> ⊢ ∀ᶠ (c_1 : ℝ) in 𝓝[>] 0, 0 ≤ (∫ (z : Rs), den c ψ (ins i y z) - own ψ i (ins i y z)) + (C * c_1 ^ 2 / 2 + 34 * c_1) * ∫ (z : Rs), ψ (ins i y z) ^ 2
  filter_upwards [self_mem_nhdsWithin, tendsto_inv_nhdsGT_zero.eventually_ge_atTop (R+1)] with t (ht : 0 < t) tR
  --> t : ℝ;  ht : 0 < t;  tR : R + 1 ≤ t⁻¹
  --> ⊢ 0 ≤ … + (C * t ^ 2 / 2 + 34 * t) * ∫ (z : Rs), ψ (ins i y z) ^ 2
  obtain ⟨f,sf,kf,ff,pf,ef⟩ := hC t ht
  --> f : Space → ℝ;  sf : Sm f;  kf : HasCompactSupport f;  ff : ∀ (y : Space), f y ≠ 0 → 2 / t ≤ ‖y‖
  --> pf : 0 < ∫ (y : Space), f y ^ 2
  --> ef : ∫ (y : Space), ‖fderiv ℝ f y‖ ^ 2 = C * t ^ 2 * ∫ (y : Space), f y ^ 2
  let θ : Cf → ℝ := fun x => f (x i) * ψ (update x i y)
  have sθ : Sm θ := (sf.comp (contDiff_apply ℝ Space i)).mul (h.s.comp (contDiff_pi.2 fun j => by by_cases e : j = i <;> simp [e] <;> fun_prop))
  have tθ : Ts θ := by
    obtain ⟨S,_,oS⟩ := kf.exists_pos_le_norm
    --> S : ℝ;  left✝ : 0 < S;  oS : ∀ (x : Space), S ≤ ‖x‖ → f x = 0
    refine ⟨sθ, .intro (isCompact_closedBall 0 (R+S)) fun x k => by_contra fun n => k ?_⟩
    --> x : Cf;  k : x ∉ Metric.closedBall 0 (R + S);  n : ¬θ x = 0  ⊢ x ∈ Metric.closedBall 0 (R + S)
    rw [mem_closedBall_zero_iff, pi_norm_le_iff_of_nonneg (by positivity)]
    --> ⊢ ∀ (i : Fin 34), ‖x i‖ ≤ R + S
    intro j
    --> j : Fin 34  ⊢ ‖x j‖ ≤ R + S
    by_cases e : j = i
    --> e : j = i
    · rw [e]; /-> ⊢ ‖x i‖ ≤ R + S -/ linarith [not_le.1 (mt (oS _) (left_ne_zero_of_mul n))]
    --> e : ¬j = i
    · linarith [bd x (right_ne_zero_of_mul n) j e]
  have su : ∀ x, θ x ≠ 0 → ∀ j, j ≠ i → ‖x j‖ + t⁻¹ ≤ ‖x i‖ := fun x n j e => by
    --> x : Cf;  n : θ x ≠ 0;  j : Fin 34;  e : j ≠ i  ⊢ ‖x j‖ + t⁻¹ ≤ ‖x i‖
    have := ff _ (left_ne_zero_of_mul n)
    --> this : 2 / t ≤ ‖x i‖
    rw [div_eq_mul_inv] at this
    --> this : 2 * t⁻¹ ≤ ‖x i‖
    linarith [bd x (right_ne_zero_of_mul n) j e]
  have p := far P tθ i (fun a b e g n m x => by
    --> a b : Fin 34;  e : a ≠ i;  g : b ≠ i;  n : a ≠ b;  m : Same a b;  x : Fin 34 → Space
    --> ⊢ θ (x ∘ ⇑(Equiv.swap a b)) = -θ x
    have z := Equiv.swap_apply_of_ne_of_ne e.symm g.symm
    --> z : (Equiv.swap a b) i = i
    have := pa a b n m (update x i y)
    --> this : ψ (update x i y ∘ ⇑(Equiv.swap a b)) = -ψ (update x i y)
    simp only [update_comp_equiv, Equiv.symm_swap, z] at this
    --> this : ψ (update (x ∘ ⇑(Equiv.swap a b)) i y) = -ψ (update x i y)
    simp [θ, z, this]) (fun x n j e => by linarith [su x n j e])
  --> p : 0 ≤ ∫ (x : Cf), den c θ x
  have pt : ∀ x, den c θ x ≤ f (x i)^2 * (den c ψ (update x i y) - own ψ i (update x i y)) + (‖fderiv ℝ f (x i)‖^2/2 + 34*t * f (x i)^2) * ψ (update x i y)^2 := by
    intro x
    --> x : Cf
    have g1 : ∀ j, j ≠ i → Gr θ j x = f (x i) • Gr ψ j (update x i y) := fun j n => by
      --> j : Fin 34;  n : j ≠ i  ⊢ Gr θ j x = f (x i) • Gr ψ j (update x i y)
      refine Gr_eq (L := f (x i) • innerSL ℝ (Gr ψ j (update x i y))) sθ ?_ (by simp [inner_smul_left])
      --> ⊢ HasFDerivAt (fun y => θ (update x j y)) (f (x i) • (innerSL ℝ) (Gr ψ j (update x i y))) (x j)
      simpa [θ, n, n.symm, update_comm n] using (Gr_at h.s j (update x i y)).const_mul (f (x i))
    have g2 : innerSL ℝ (Gr θ i x) = ψ (update x i y) • fderiv ℝ f (x i) := (Gr_at sθ i x).unique (by simpa [θ] using (smd sf (x i)).mul_const (ψ (update x i y)))
    replace g2 := congrArg norm g2
    --> g2 : ‖(innerSL ℝ) (Gr θ i x)‖ = ‖ψ (update x i y) • fderiv ℝ f (x i)‖
    rw [innerSL_apply_norm, norm_smul] at g2
    --> g2 : ‖Gr θ i x‖ = ‖ψ (update x i y)‖ * ‖fderiv ℝ f (x i)‖
    have e : den c θ x - own θ i x = f (x i)^2 * (den c ψ (update x i y) - own ψ i (update x i y)) := by
      simp only [rest_eq, g1 _ (Fin.succAbove_ne i _), update_of_ne (Fin.succAbove_ne i _), norm_smul, mul_pow, norm_eq_abs, sq_abs, mul_div_assoc, ← Finset.mul_sum]
      --> ⊢ f (x i) ^ 2 * ∑ i_1, ‖Gr ψ (i.succAbove i_1) (update x i y)‖ ^ 2 / 2 + (1 / 2 * ∑ j, ∑ k, 1 / ‖x (i.succAbove j) - x (i.succAbove k)‖ - ∑ j, At (x (i.succAbove j)) + c) * θ x ^ 2 = f (x i) ^ 2 * (∑ j, ‖Gr ψ (i.succAbove j) (update x i y)‖ ^ 2 / 2 + (1 / 2 * ∑ j, ∑ k, 1 / ‖x (i.succAbove j) - x (i.succAbove k)‖ - ∑ j, At (x (i.succAbove j)) + c) * ψ (update x i y) ^ 2)
      simp only [θ]; /-> ⊢ … + … * (f (x i) * ψ (update x i y)) ^ 2 = … -/ ring
    have l : (∑ j, 1/‖x i - x j‖ - At (x i)) * θ x^2 ≤ 34*t * θ x^2 := by
      by_cases n : θ x = 0
      --> n : θ x = 0
      · simp [n]
      --> n : ¬θ x = 0
      refine mul_le_mul_of_nonneg_right ((sub_le_self _ (Atp _)).trans ((Finset.sum_le_sum (g := fun _ => t) fun j _ => ?_).trans (by simp))) (sq_nonneg _)
      --> j : Fin 34;  x✝ : j ∈ Finset.univ  ⊢ 1 / ‖x i - x j‖ ≤ t
      by_cases e : j = i
      --> e : j = i
      · simp [e, ht.le]
      --> e : ¬j = i
      rw [one_div]; /-> ⊢ ‖x i - x j‖⁻¹ ≤ t -/ exact inv_le_of_inv_le₀ ht (by linarith [su x n j e, norm_sub_norm_le (x i) (x j)])
    rw [← e, own, g2, mul_pow, norm_eq_abs, sq_abs]
    --> ⊢ den c θ x ≤ den c θ x - (ψ (update x i y) ^ 2 * ‖fderiv ℝ f (x i)‖ ^ 2 / 2 + (∑ j, 1 / ‖x i - x j‖ - At (x i)) * θ x ^ 2) + …
    simp only [θ] at l ⊢; /-> l : (∑ j, 1 / ‖x i - x j‖ - At (x i)) * (f (x i) * ψ (update x i y)) ^ 2 ≤ 34 * t * (f (x i) * ψ (update x i y)) ^ 2  ⊢ den c (fun x => f (x i) * ψ (update x i y)) x ≤ den c (fun x => f (x i) * ψ (update x i y)) x - (… + (∑ j, 1 / ‖x i - x j‖ - At (x i)) * (f (x i) * ψ (update x i y)) ^ 2) + … -/ linarith
  have f1 := sqI sf.continuous kf
  --> f1 : Integrable (fun y => f y ^ 2) volume
  have f2 := sqI (sf.continuous_fderiv (by simp)).norm (kf.fderiv ℝ).norm
  --> f2 : Integrable (fun y => ‖fderiv ℝ f y‖ ^ 2) volume
  have f3 : Integrable fun y => ‖fderiv ℝ f y‖^2/2 + 34*t * f y^2 := (f2.div_const 2).add (f1.const_mul _)
  rw [insE i] at p
  --> p : 0 ≤ ∫ (p : Space × Rs), den c θ (ins i p.1 p.2) ∂volume.prod volume
  replace p := p.trans (integral_mono ((insI i _).2 (tθ.id c)) ((f1.mul_prod i1).add (f3.mul_prod i2)) fun q => by simpa using pt (ins i q.1 q.2))
  --> p : 0 ≤ ∫ (x : Space × Rs), ((fun z => f z.1 ^ 2 * (den c ψ (ins i y z.2) - own ψ i (ins i y z.2))) + fun z => (‖fderiv ℝ f z.1‖ ^ 2 / 2 + 34 * t * f z.1 ^ 2) * ψ (ins i y z.2) ^ 2) x ∂volume.prod volume
  rw [integral_add' (f1.mul_prod i1) (f3.mul_prod i2), integral_prod _ (f1.mul_prod i1), integral_prod _ (f3.mul_prod i2)] at p
  --> p : 0 ≤ (∫ (x : Space) (y_1 : Rs), f (x, y_1).1 ^ 2 * (den c ψ (ins i y (x, y_1).2) - own ψ i (ins i y (x, y_1).2))) + ∫ (x : Space) (y_1 : Rs), (‖fderiv ℝ f (x, y_1).1‖ ^ 2 / 2 + 34 * t * f (x, y_1).1 ^ 2) * ψ (ins i y (x, y_1).2) ^ 2
  simp only [integral_const_mul, integral_mul_const] at p
  --> p : 0 ≤ ((∫ (a : Space), f a ^ 2) * ∫ (a : Rs), den c ψ (ins i y a) - own ψ i (ins i y a)) + (∫ (a : Space), ‖fderiv ℝ f a‖ ^ 2 / 2 + 34 * t * f a ^ 2) * ∫ (a : Rs), ψ (ins i y a) ^ 2
  rw [integral_add (f2.div_const 2) (f1.const_mul _), integral_div, integral_const_mul, ef] at p
  --> p : 0 ≤ … + ((C * t ^ 2 * ∫ (y : Space), f y ^ 2) / 2 + 34 * t * ∫ (a : Space), f a ^ 2) * ∫ (a : Rs), ψ (ins i y a) ^ 2
  exact nonneg_of_mul_nonneg_right (by linarith) pf

def Am (g : Space → ℝ) (ψ : Cf → ℝ) (i) (x : Cf) := ∫ y, g y * ψ (update x i y)
@[simp] lemma Am_up (g ψ i x y) : Am g ψ i (update x i y) = Am g ψ i x := by simp [Am]
lemma slicE (i) {G H : Cf → ℝ} (h : Integrable G) (l : Integrable H) (k : ∀ x, ∫ y, G (update x i y) = ∫ y, H (update x i y)) : ∫ x, G x = ∫ x, H x := by
  rw [← insI i] at h l
  rw [insE i, insE i, integral_prod_symm _ h, integral_prod_symm _ l]
  congr 1; ext z; simpa using k (ins i 0 z)
lemma pauli {ψ} (h : Ts ψ) (pa : Pauli 17 ψ) {g : Space → ℝ} (cg : Continuous g) (kg : HasCompactSupport g) :
    (∀ i, Integrable fun x => g (x i) * Am g ψ i x * ψ x) ∧ (∫ x, ψ x^2 = 1 → ∑ i, ∫ x, g (x i) * Am g ψ i x * ψ x ≤ 2 * ∫ y, g y^2) := by
  let P := fun i (x : Cf) => g (x i) * Am g ψ i x
  have cψ := h.s.continuous
  --> cψ : Continuous ψ
  have cP : ∀ i, Continuous (P i) := fun i => (cg.comp (continuous_apply i)).mul (continuousOn_univ.1
    (continuousOn_integral_of_compact_support (f := fun (x : Cf) y => g y * ψ (update x i y)) kg (Continuous.continuousOn (by unfold uncurry; fun_prop)) fun x y _ k => by simp [image_eq_zero_of_notMem_tsupport k]))
  obtain ⟨R,hR,o⟩ := h.k.exists_pos_le_norm
  --> R : ℝ;  hR : 0 < R;  o : ∀ (x : Cf), R ≤ ‖x‖ → ψ x = 0
  obtain ⟨S,_,oS⟩ := kg.exists_pos_le_norm
  --> S : ℝ;  left✝ : 0 < S;  oS : ∀ (x : Space), S ≤ ‖x‖ → g x = 0
  have kP : ∀ i, HasCompactSupport (P i) := fun i => by
    --> i : Fin 34  ⊢ HasCompactSupport (P i)
    refine .intro (isCompact_closedBall 0 (R+S)) fun x k => by_contra fun n => k ?_
    --> x : Cf;  k : x ∉ Metric.closedBall 0 (R + S);  n : ¬P i x = 0  ⊢ x ∈ Metric.closedBall 0 (R + S)
    rw [mem_closedBall_zero_iff, pi_norm_le_iff_of_nonneg (by positivity)]
    --> ⊢ ∀ (i : Fin 34), ‖x i‖ ≤ R + S
    intro j
    --> j : Fin 34  ⊢ ‖x j‖ ≤ R + S
    by_cases e : j = i
    --> e : j = i
    · rw [e]; linarith [not_le.1 (mt (oS _) (left_ne_zero_of_mul n))]
    --> e : ¬j = i
    · by_contra l
      --> l : ¬‖x j‖ ≤ R + S  ⊢ False
      have : ∀ y, ψ (update x i y) = 0 := fun y => o _ (le_trans (by simp [e]; linarith) (norm_le_pi_norm _ j))
      simp [P, Am, this] at n
  have I : ∀ i {f : Cf → ℝ}, Continuous f → Integrable fun x => P i x * f x := fun i f c => ((cP i).mul c).integrable_of_hasCompactSupport (kP i).mul_right
  refine ⟨fun i => I i cψ, fun N => ?_⟩
  --> N : ∫ (x : Cf), ψ x ^ 2 = 1
  --> ⊢ ∑ i, ∫ (x : Cf), g (x i) * Am g ψ i x * ψ x ≤ 2 * ∫ (y : Space), g y ^ 2
  have d : ∀ i, ∫ x, P i x * P i x = (∫ y, g y^2) * ∫ x, P i x * ψ x := fun i => by
    --> i : Fin 34  ⊢ ∫ (x : Cf), P i x * P i x = (∫ (y : Space), g y ^ 2) * ∫ (x : Cf), P i x * ψ x
    rw [← integral_const_mul]
    --> ⊢ ∫ (x : Cf), P i x * P i x = ∫ (a : Cf), (∫ (y : Space), g y ^ 2) * (P i a * ψ a)
    refine slicE i (I i (cP i)) ((I i cψ).const_mul _) fun x => ?_
    --> x : Fin 34 → Space
    --> ⊢ ∫ (y : Space), P i (update x i y) * P i (update x i y) = ∫ (y : Space), (∫ (y : Space), g y ^ 2) * (P i (update x i y) * ψ (update x i y))
    rw [integral_const_mul]
    --> ⊢ … = (∫ (y : Space), g y ^ 2) * ∫ (a : Space), P i (update x i a) * ψ (update x i a)
    simp only [P, Am_up, update_self, integral_const_mul, mul_right_comm (g _) (Am g ψ i x), ← mul_assoc, integral_mul_const, sq]; /-> ⊢ (∫ (a : Space), g a * g a) * Am g ψ i x * Am g ψ i x = ((∫ (y : Space), g y * g y) * ∫ (a : Space), g a * ψ (update x i a)) * Am g ψ i x -/ rfl
  have od : ∀ i j, i ≠ j → Same i j → ∫ x, P i x * P j x = 0 := fun i j n m => by
    --> i j : Fin 34;  n : i ≠ j;  m : Same i j  ⊢ ∫ (x : Cf), P i x * P j x = 0
    refine (slicE j (I i (cP j)) (integrable_zero _ _ _) fun x => ?_).trans (by simp)
    --> x : Fin 34 → Space
    --> ⊢ ∫ (y : Space), P i (update x j y) * P j (update x j y) = ∫ (y : Space), 0 (update x j y)
    have sw : ∀ y z, ψ (update (update x j y) i z) = -ψ (update (update x j z) i y) := fun y z => by
      --> y z : Space  ⊢ ψ (update (update x j y) i z) = -ψ (update (update x j z) i y)
      rw [← pa i j n m]; congr 1; ext1 k; simp only [comp]; clear * - n; /-> k : Fin 34  ⊢ update (update x j y) i z k = update (update x j z) i y ((Equiv.swap i j) k) -/ grind
    have z : ∫ y, g y * Am g ψ i (update x j y) = 0 := by
      simp only [Am, ← integral_const_mul]
      --> ⊢ ∫ (y : Space) (a : Space), g y * (g a * ψ (update (update x j y) i a)) = 0
      refine self_eq_neg.1 ((integral_integral_swap ?_).trans ?_)
      --> ⊢ Integrable (uncurry fun y a => g y * (g a * ψ (update (update x j y) i a))) (volume.prod volume)
      · refine Continuous.integrable_of_hasCompactSupport (by unfold uncurry; fun_prop) (.intro (IsCompact.prod kg kg) fun p k => ?_)
        --> p : Space × Space;  k : p ∉ tsupport g ×ˢ tsupport g
        --> ⊢ uncurry (fun y a => g y * (g a * ψ (update (update x j y) i a))) p = 0
        rcases not_and_or.1 k with k | k <;> simp [uncurry, image_eq_zero_of_notMem_tsupport k]
      --> ⊢ ∫ (y : Space) (x_1 : Space), g x_1 * (g y * ψ (update (update x j x_1) i y)) = -…
      · simp only [← integral_neg]; congr 1; ext y; congr 1; ext z; rw [sw]; /-> y z : Space  ⊢ g z * (g y * -ψ (update (update x j y) i z)) = -(g y * (g z * ψ (update (update x j y) i z))) -/ ring
    simp [P, n]
    --> ⊢ ∫ (y : Space), g (x i) * Am g ψ i (update x j y) * (g y * Am g ψ j x) = 0
    rw [← mul_zero (g (x i) * Am g ψ j x), ← z, ← integral_const_mul]; congr 1; ext y; /-> y : Space  ⊢ … = g (x i) * Am g ψ j x * (g y * Am g ψ i (update x j y)) -/ ring
  have key : ∀ s : Finset (Fin 34), (∀ i ∈ s, ∀ j ∈ s, Same i j) → ∑ i ∈ s, ∫ x, P i x * ψ x ≤ ∫ y, g y^2 := by
    intro s hs
    --> s : Finset (Fin 34);  hs : ∀ i ∈ s, ∀ j ∈ s, Same i j
    have q := fun t : ℝ => (((IG.sum s fun i _ => IG.sum s fun j _ => IG.of (I i (cP j)) (-1)).add (IG.sum s fun i _ => IG.of (I i cψ) (2*t))).add (IG.of h.i2 (-t^2))).fin
      (.of_forall fun x => by simp only [← Finset.mul_sum, ← Finset.sum_mul]; /-> t : ℝ;  x : Cf  ⊢ -1 * ((∑ i ∈ s, P i x) * ∑ i ∈ s, P i x) + 2 * t * ((∑ i ∈ s, P i x) * ψ x) + -t ^ 2 * ψ x ^ 2 ≤ 0 -/ nlinarith only [sq_nonneg (∑ i ∈ s, P i x - t * ψ x)])
    --> q : ∀ (t : ℝ), ((∑ i ∈ s, ∑ i_1 ∈ s, -1 * ∫ (x : Cf), P i x * P i_1 x) + ∑ i ∈ s, 2 * t * ∫ (x : Cf), P i x * ψ x) + -t ^ 2 * ∫ (x : Cf), ψ x ^ 2 ≤ 0
    simp only [← Finset.mul_sum, N] at q
    --> q : ∀ (t : ℝ), ((-1 * ∑ i ∈ s, ∑ i_1 ∈ s, ∫ (x : Cf), P i x * P i_1 x) + 2 * t * ∑ i ∈ s, ∫ (x : Cf), P i x * ψ x) + -t ^ 2 * 1 ≤ 0
    rw [Finset.sum_congr rfl fun i hi => (Finset.sum_eq_single_of_mem i hi fun j hj n => od i j n.symm (hs i hi j hj)).trans (d i), ← Finset.mul_sum] at q
    --> q : ∀ (t : ℝ), (-1 * ((∫ (y : Space), g y ^ 2) * ∑ i ∈ s, ∫ (x : Cf), P i x * ψ x) + …) + -t ^ 2 * 1 ≤ 0
    have p : 0 ≤ ∫ y, g y^2 := integral_nonneg fun _ => sq_nonneg _
    by_contra! l
    --> l : ∫ (y : Space), g y ^ 2 < ∑ i ∈ s, ∫ (x : Cf), P i x * ψ x  ⊢ False
    nlinarith only [q (∑ i ∈ s, ∫ x, P i x * ψ x), p, l]
  rw [← Finset.sum_filter_add_sum_filter_not _ (fun i : Fin 34 => i.val < 17), two_mul]
  --> ⊢ (∑ x with ↑x < 17, ∫ (x_1 : Cf), g (x_1 x) * Am g ψ x x_1 * ψ x_1) + ∑ x with ¬↑x < 17, ∫ (x_1 : Cf), g (x_1 x) * Am g ψ x x_1 * ψ x_1 ≤ (∫ (y : Space), g y ^ 2) + ∫ (y : Space), g y ^ 2
  refine add_le_add (key _ ?_) (key _ ?_) <;> (intro i a j b; simp at a b; unfold Same; omega)
end

end
section
open MeasureTheory Set Real Filter Topology Function Asymptotics
open scoped RealInnerProductSpace
set_option maxHeartbeats 1000000
noncomputable section
def cv (z v : Space) := ⟪z,v⟫ / ‖z‖^3
lemma cvb {z v : Space} {L : ℝ} (h : ‖v‖ ≤ L * ‖z‖) : |cv z v| ≤ L * (1/‖z‖) := by
  by_cases e : z = 0
  --> e : z = 0
  · simp [cv, e]
  --> e : ¬z = 0
  have := norm_pos_iff.2 e
  --> this : 0 < ‖z‖
  rw [cv, abs_div, abs_pow, abs_norm]
  --> ⊢ |⟪z, v⟫| / ‖z‖ ^ 3 ≤ L * (1 / ‖z‖)
  calc _ ≤ ‖z‖ * (L*‖z‖)/‖z‖^3 := by grw [abs_real_inner_le_norm, h]
    _ = _ := by field_simp
lemma cvx {z v : Space} (h : ‖v‖ ≤ ‖z‖/2) : |1/‖z+v‖ - 1/‖z‖ + cv z v| ≤ 3 * ‖v‖^2/‖z‖^3 := by
  by_cases e : z = 0
  --> e : z = 0
  · simp_all [cv]
  --> e : ¬z = 0
  have a := norm_pos_iff.2 e
  --> a : 0 < ‖z‖
  have d : |‖z+v‖ - ‖z‖| ≤ ‖v‖ := by simpa using abs_norm_sub_norm_le (z+v) z
  rw [abs_le] at d
  --> d : -‖v‖ ≤ ‖z + v‖ - ‖z‖ ∧ ‖z + v‖ - ‖z‖ ≤ ‖v‖
  have b : 0 < ‖z+v‖ := by linarith
  have i : ⟪z,v⟫ = (‖z+v‖^2-‖z‖^2-‖v‖^2)/2 := by linarith [norm_add_sq_real z v]
  have : 1/‖z+v‖ - 1/‖z‖ + cv z v = ((‖z+v‖-‖z‖)^2 * (1/2+‖z‖/‖z+v‖) - ‖v‖^2/2)/‖z‖^3 := by rw [cv, i]; field_simp; /-> ⊢ ‖z‖ ^ 2 * (‖z‖ - ‖z + v‖) * 2 + ‖z + v‖ * (‖z + v‖ ^ 2 - ‖z‖ ^ 2 - ‖v‖ ^ 2) = (‖z + v‖ - ‖z‖) ^ 2 * (‖z + v‖ + ‖z‖ * 2) - ‖z + v‖ * ‖v‖ ^ 2 -/ ring
  rw [this, abs_div, abs_pow, abs_norm]
  --> ⊢ |(‖z + v‖ - ‖z‖) ^ 2 * (1 / 2 + ‖z‖ / ‖z + v‖) - ‖v‖ ^ 2 / 2| / ‖z‖ ^ 3 ≤ 3 * ‖v‖ ^ 2 / ‖z‖ ^ 3
  gcongr
  --> ⊢ |(‖z + v‖ - ‖z‖) ^ 2 * (1 / 2 + ‖z‖ / ‖z + v‖) - ‖v‖ ^ 2 / 2| ≤ 3 * ‖v‖ ^ 2
  have q : ‖z‖/‖z+v‖ ≤ 2 := by rw [div_le_iff₀ b]; /-> ⊢ ‖z‖ ≤ 2 * ‖z + v‖ -/ linarith
  have p := div_pos a b
  --> p : 0 < ‖z‖ / ‖z + v‖
  have s := sq_le_sq' d.1 d.2
  --> s : (‖z + v‖ - ‖z‖) ^ 2 ≤ ‖v‖ ^ 2
  have n := sq_nonneg (‖z+v‖-‖z‖)
  --> n : 0 ≤ (‖z + v‖ - ‖z‖) ^ 2
  rw [abs_le]; /-> ⊢ -(3 * ‖v‖ ^ 2) ≤ … ∧ (‖z + v‖ - ‖z‖) ^ 2 * (1 / 2 + ‖z‖ / ‖z + v‖) - ‖v‖ ^ 2 / 2 ≤ 3 * ‖v‖ ^ 2 -/ constructor <;> nlinarith only [q,p,s,n]
structure Ex {α : Type} (t N f a b : α → ℝ) : Prop where
  ht : t =O[⊤] fun _ => (1:ℝ)
  ha : a =O[⊤] N
  hb : b =O[⊤] N
  hr : (fun p => f p - a p - t p * b p) =O[⊤] fun p => t p^2 * N p
section
variable {α : Type} {t N M f a b g c d : α → ℝ}
lemma bo (C : ℝ) (h : ∀ p, |f p| ≤ C * N p) : f =O[⊤] N :=
  isBigO_top.2 ⟨|C|, fun p => (h p).trans ((le_abs_self _).trans_eq (abs_mul _ _))⟩
lemma bo1 (h : ∀ p, 0 ≤ f p) (k : ∀ p, f p ≤ N p) : f =O[⊤] N := bo 1 fun p => by simpa [abs_of_nonneg (h p)] using k p
lemma Ex.mono (h : Ex t N f a b) (k : N =O[⊤] M) : Ex t M f a b := ⟨h.ht, h.ha.trans k, h.hb.trans k, h.hr.trans ((isBigO_refl _ _).mul k)⟩
lemma Ex.eq (h : Ex t N f a b) (e : ∀ p, N p = M p ∧ f p = g p ∧ a p = c p ∧ b p = d p) : Ex t M g c d := by
  simp only [forall_and, ← funext_iff] at e
  --> e : N = M ∧ f = g ∧ a = c ∧ b = d
  obtain ⟨rfl,rfl,rfl,rfl⟩ := e; /-> ⊢ Ex t N f a b -/ exact h
lemma Ex.lin (ht : t =O[⊤] fun _ => (1:ℝ)) (h : a =O[⊤] N) (k : b =O[⊤] N) : Ex t N (fun p => a p + t p * b p) a b := ⟨ht,h,k,bo 0 (by simp)⟩
lemma Ex.con (ht : t =O[⊤] fun _ => (1:ℝ)) (a) : Ex t a a a fun _ => 0 := ⟨ht,isBigO_refl _ _,isBigO_zero _ _,bo 0 (by simp)⟩
lemma Ex.add (h : Ex t N f a b) (k : Ex t N g c d) : Ex t N (fun p => f p + g p) (fun p => a p + c p) (fun p => b p + d p) :=
  ⟨h.ht, h.ha.add k.ha, h.hb.add k.hb, (h.hr.add k.hr).congr_left fun p => by ring⟩
lemma Ex.sub (h : Ex t N f a b) (k : Ex t N g c d) : Ex t N (fun p => f p - g p) (fun p => a p - c p) (fun p => b p - d p) :=
  ⟨h.ht, h.ha.sub k.ha, h.hb.sub k.hb, (h.hr.sub k.hr).congr_left fun p => by ring⟩
lemma Ex.mul (h : Ex t N f a b) (k : Ex t M g c d) : Ex t (fun p => N p * M p) (fun p => f p * g p) (fun p => a p * c p) (fun p => a p * d p + b p * c p) := by
  refine ⟨h.ht, h.ha.mul k.ha, (h.ha.mul k.hb).add (h.hb.mul k.ha), ?_⟩
  --> ⊢ (fun p => f p * g p - a p * c p - t p * (a p * d p + b p * c p)) =O[⊤] fun p => t p ^ 2 * (N p * M p)
  have x := h.ha.add ((h.ht.mul h.hb).congr_right (by simp))
  --> x : (fun x => a x + t x * b x) =O[⊤] N
  have y := (k.ha.add ((h.ht.mul k.hb).congr_right (by simp))).add (k.hr.trans (((h.ht.pow 2).mul (isBigO_refl M _)).congr_right (by simp)))
  --> y : (fun x => c x + t x * d x + (g x - c x - t x * d x)) =O[⊤] M
  exact ((((isBigO_refl (fun p => t p^2) _).mul (h.hb.mul k.hb)).add ((h.hr.mul y).congr_right fun p => by ring)).add ((x.mul k.hr).congr_right fun p => by ring)).congr_left fun p => by ring
lemma Ex.sum {n} [NeZero n] {N f a b : Fin n → α → ℝ} (h : ∀ i, Ex t (N i) (f i) (a i) (b i)) (k : ∀ i p, 0 ≤ N i p) :
    Ex t (fun p => ∑ i, N i p) (fun p => ∑ i, f i p) (fun p => ∑ i, a i p) (fun p => ∑ i, b i p) := by
  have l := fun i => (h i).mono (bo1 (k i) fun p => Finset.single_le_sum (fun i _ => k i p) (Finset.mem_univ i))
  --> l : ∀ (i : Fin n), Ex t (fun p => ∑ x, N x p) (f i) (a i) (b i)
  exact ⟨(h 0).ht, (IsBigO.sum (s := .univ) fun i _ => (l i).ha).congr_left (by simp), (IsBigO.sum (s := .univ) fun i _ => (l i).hb).congr_left (by simp), (IsBigO.sum (s := .univ) fun i _ => (l i).hr).congr_left (by simp [Finset.mul_sum])⟩
lemma Ex.le (h : Ex t N f a b) (k : ∀ p, 0 ≤ N p) : ∃ C > 0, ∀ p, f p ≤ a p + t p * b p + C * t p^2 * N p := by
  obtain ⟨C,c,l⟩ := h.hr.exists_pos
  --> C : ℝ;  c : C > 0;  l : IsBigOWith C ⊤ (fun p => f p - a p - t p * b p) fun p => t p ^ 2 * N p
  refine ⟨C,c,fun p => ?_⟩
  --> p : α
  have := (Real.le_norm_self _).trans (isBigOWith_top.1 l p)
  --> this : f p - a p - t p * b p ≤ C * ‖t p ^ 2 * N p‖
  rw [norm_of_nonneg (mul_nonneg (sq_nonneg _) (k p))] at this; /-> this : f p - a p - t p * b p ≤ C * (t p ^ 2 * N p) -/ linarith
end
structure Pt (A : Space → Space →L[ℝ] Space) (L : ℝ) where
  t : ℝ
  x : Cf
  u : ℝ
  D : Cf
  g : Cf
  h0 : 0 ≤ t
  h1 : t ≤ 1
  h2 : t * L ≤ 1/2
  rel : ∀ i v, ⟪D i,v⟫ = ⟪g i,v⟫ + t * ⟪g i, A (x i) v⟫
def Nn (x : Cf) (u : ℝ) (D : Cf) := ∑ i, ‖D i‖^2/2 + (Ee x + ∑ i, At (x i) + 1) * u^2
lemma Asp (x : Cf) : 0 ≤ ∑ i, At (x i) := Finset.sum_nonneg fun _ _ => Atp _
lemma Nnp (x u D) : 0 ≤ Nn x u D := by have := Asp x; have := Eep x; unfold Nn; /-> this✝ : 0 ≤ ∑ i, At (x i);  this : 0 ≤ Ee x  ⊢ 0 ≤ ∑ i, ‖D i‖ ^ 2 / 2 + (Ee x + ∑ i, At (x i) + 1) * u ^ 2 -/ positivity
def tr3 (A : Space →L[ℝ] Space) := ∑ k, A (EuclideanSpace.single k 1) k
def dV (F : Space → Space) (x : Cf) := ∑ i, ∑ b, ZZ b * cv (x i - RR b) (F (x i)) - ∑ i, ∑ j, 1/2 * cv (x i - x j) (F (x i) - F (x j))
section
variable {A : Space → Space →L[ℝ] Space} {L : ℝ}
lemma ptt : (Pt.t : Pt A L → ℝ) =O[⊤] fun _ => (1:ℝ) := bo1 Pt.h0 Pt.h1
lemma exC (z v : Pt A L → Space) (h : ∀ p, ‖v p‖ ≤ L * ‖z p‖) : Ex Pt.t (fun p => 1/‖z p‖) (fun p => 1/‖z p + p.t • v p‖) (fun p => 1/‖z p‖) (fun p => -cv (z p) (v p)) := by
  refine ⟨ptt, isBigO_refl _ _, (bo L fun p => cvb (h p)).neg_left, bo (3*L^2) fun p => ?_⟩
  --> p : Pt A L
  --> ⊢ |1 / ‖z p + p.t • v p‖ - 1 / ‖z p‖ - p.t * -cv (z p) (v p)| ≤ 3 * L ^ 2 * (p.t ^ 2 * (1 / ‖z p‖))
  have k : ‖p.t • v p‖ ≤ p.t * L * ‖z p‖ := by rw [norm_smul, norm_of_nonneg p.h0]; /-> ⊢ p.t * ‖v p‖ ≤ p.t * L * ‖z p‖ -/ nlinarith [h p, p.h0]
  refine le_trans (le_of_eq ?_) ((cvx (z := z p) (k.trans (by nlinarith [p.h2, norm_nonneg (z p)]))).trans ?_)
  --> ⊢ … = |1 / ‖z p + p.t • v p‖ - 1 / ‖z p‖ + cv (z p) (p.t • v p)|
  · congr 1; simp only [cv, inner_smul_right]; /-> ⊢ 1 / ‖z p + p.t • v p‖ - 1 / ‖z p‖ - p.t * -(⟪z p, v p⟫ / ‖z p‖ ^ 3) = 1 / ‖z p + p.t • v p‖ - 1 / ‖z p‖ + p.t * ⟪z p, v p⟫ / ‖z p‖ ^ 3 -/ ring
  --> ⊢ 3 * ‖p.t • v p‖ ^ 2 / ‖z p‖ ^ 3 ≤ 3 * L ^ 2 * (p.t ^ 2 * (1 / ‖z p‖))
  · grw [k]
    --> ⊢ 3 * (p.t * L * ‖z p‖) ^ 2 / ‖z p‖ ^ 3 ≤ 3 * L ^ 2 * (p.t ^ 2 * (1 / ‖z p‖))
    by_cases e : ‖z p‖ = 0
    --> e : ‖z p‖ = 0
    · simp [e]
    --> e : ¬‖z p‖ = 0
    apply le_of_eq; /-> ⊢ 3 * (p.t * L * ‖z p‖) ^ 2 / ‖z p‖ ^ 3 = 3 * L ^ 2 * (p.t ^ 2 * (1 / ‖z p‖)) -/ field_simp
lemma exK (h : ∀ y, ‖A y‖ ≤ L) (i) : Ex Pt.t (fun p : Pt A L => ‖p.D i‖^2/2) (fun p => ‖p.g i‖^2/2) (fun p => ‖p.D i‖^2/2) (fun p => -⟪p.D i, A (p.x i) (p.D i)⟫) := by
  have L0 := (norm_nonneg _).trans (h 0)
  --> L0 : 0 ≤ L
  have B : ∀ y a b, |⟪a, A y b⟫| ≤ ‖a‖ * (L * ‖b‖) := fun y a b => by grw [abs_real_inner_le_norm, (A y).le_opNorm, h]
  refine ⟨ptt, isBigO_refl _ _, (bo (2*L) fun p => (B _ _ _).trans_eq (by ring)).neg_left, bo (8*L^2) fun p => ?_⟩
  --> p : Pt A L
  --> ⊢ |‖p.g i‖ ^ 2 / 2 - ‖p.D i‖ ^ 2 / 2 - p.t * -⟪p.D i, (A (p.x i)) (p.D i)⟫| ≤ 8 * L ^ 2 * (p.t ^ 2 * (‖p.D i‖ ^ 2 / 2))
  have t0 := p.h0
  --> t0 : 0 ≤ p.t
  have r := p.rel i
  --> r : ∀ (v : Space), ⟪p.D i, v⟫ = ⟪p.g i, v⟫ + p.t * ⟪p.g i, (A (p.x i)) v⟫
  generalize p.D i = D, p.g i = g, p.x i = y at *
  --> D g y : Space;  r : ∀ (v : Space), ⟪D, v⟫ = ⟪g, v⟫ + p.t * ⟪g, (A y) v⟫
  --> ⊢ |‖g‖ ^ 2 / 2 - ‖D‖ ^ 2 / 2 - p.t * -⟪D, (A y) D⟫| ≤ 8 * L ^ 2 * (p.t ^ 2 * (‖D‖ ^ 2 / 2))
  have e : ‖D-g‖^2 = p.t * ⟪g, A y (D-g)⟫ := by rw [← real_inner_self_eq_norm_sq, inner_sub_left, r]; /-> ⊢ ⟪g, D - g⟫ + p.t * ⟪g, (A y) (D - g)⟫ - ⟪g, D - g⟫ = p.t * ⟪g, (A y) (D - g)⟫ -/ ring
  have l : ‖D-g‖ ≤ p.t * L * ‖g‖ := by
    have a := mul_le_mul_of_nonneg_left (le_of_abs_le (B y g (D-g))) t0
    --> a : p.t * ⟪g, (A y) (D - g)⟫ ≤ p.t * (‖g‖ * (L * ‖D - g‖))
    have b : 0 ≤ p.t * L * ‖g‖ := by positivity
    by_contra! k; /-> k : p.t * L * ‖g‖ < ‖D - g‖  ⊢ False -/ nlinarith only [a,b,e,k]
  have m : ‖D-g‖ ≤ 2 * p.t * L * ‖D‖ := by nlinarith only [l, norm_le_insert D g, p.h2, norm_nonneg (D-g), mul_nonneg t0 L0]
  have : ‖g‖^2/2 - ‖D‖^2/2 - p.t * -⟪D, A y D⟫ = ‖D-g‖^2/2 + p.t * ⟪D-g, A y D⟫ := by
    rw [norm_sub_sq_real, inner_sub_left]; /-> ⊢ … = (‖D‖ ^ 2 - 2 * ⟪D, g⟫ + ‖g‖ ^ 2) / 2 + p.t * (⟪D, (A y) D⟫ - ⟪g, (A y) D⟫) -/ linarith only [r D, real_inner_self_eq_norm_sq D, real_inner_comm D g]
  grw [this, abs_add_le, abs_mul, abs_of_nonneg t0, B, abs_of_nonneg (by positivity), m]
  --> ⊢ (2 * p.t * L * ‖D‖) ^ 2 / 2 + p.t * (2 * p.t * L * ‖D‖ * (L * ‖D‖)) ≤ 8 * L ^ 2 * (p.t ^ 2 * (‖D‖ ^ 2 / 2))
  linarith
lemma exD (h : ∀ y, ‖A y‖ ≤ L) (s : Finset (Fin 34)) : Ex Pt.t (fun _ : Pt A L => 1) (fun p => ∏ i ∈ s, (ContinuousLinearMap.id ℝ Space + p.t • A (p.x i)).det) (fun _ => 1) (fun p => ∑ i ∈ s, tr3 (A (p.x i))) := by
  induction s using Finset.induction with
  --> ⊢ Ex Pt.t (fun x => 1) (fun p => ∏ i ∈ ∅, …) (fun x => 1) fun p => ∑ i ∈ ∅, tr3 (A (p.x i))
  | empty => simpa using Ex.con ptt (fun _ : Pt A L => 1)
  | insert i s n ih =>
    --> i : Fin 34;  n : i ∉ s
    --> ih : Ex Pt.t (fun x => 1) (fun p => ∏ i ∈ s, (ContinuousLinearMap.id ℝ Space + p.t • A (p.x i)).det) (fun x => 1) fun p => ∑ i ∈ s, tr3 (A (p.x i))
    --> ⊢ Ex Pt.t (fun x => 1) (fun p => ∏ i ∈ insert i s, …) (fun x => 1) fun p => ∑ i ∈ insert i s, tr3 (A (p.x i))
    have e := fun a b : Fin 3 => Ex.lin ptt (isBigO_const_const (if a = b then (1:ℝ) else 0) (one_ne_zero (α := ℝ)) ⊤)
      (bo (f := fun p : Pt A L => A (p.x i) (EuclideanSpace.single b 1) a) L fun p => (PiLp.norm_apply_le (A (p.x i) (EuclideanSpace.single b 1)) a).trans (((A _).le_opNorm _).trans (by simpa using h _)))
    --> e : ∀ (a b : Fin 3), Ex Pt.t (fun _x => 1) (fun p => (if a = b then 1 else 0) + p.t * ((A (p.x i)) (EuclideanSpace.single b 1)).ofLp a) (fun _x => if a = b then 1 else 0) fun p => ((A (p.x i)) (EuclideanSpace.single b 1)).ofLp a
    have m := fun a b c => ((e 0 a).mul (e 1 b)).mul (e 2 c)
    refine (((((((m 0 1 2).sub (m 0 2 1)).sub (m 1 0 2)).add (m 1 2 0)).add (m 2 0 1)).sub (m 2 1 0)).mul ih).eq fun p => ⟨by simp, ?_, by simp, ?_⟩
    --> p : Pt A L  ⊢ (long)
    · rw [Finset.prod_insert n]; congr 1
      rw [ContinuousLinearMap.det, ← LinearMap.det_toMatrix (EuclideanSpace.basisFun (Fin 3) ℝ).toBasis, Matrix.det_fin_three]
      simp [LinearMap.toMatrix_apply]
    --> p : Pt A L  ⊢ (long)
    · simp [Finset.sum_insert n, tr3, Fin.sum_univ_three]; ring
lemma Ex.abs {f b : Pt A L → ℝ} (h : Ex Pt.t (fun _ => 1) f (fun _ => 1) b) : Ex Pt.t (fun _ => 1) (fun p => |f p|) (fun _ => 1) b := by
  have a : (fun p => f p - 1) =O[⊤] fun p => p.t * 1 := (((isBigO_refl Pt.t _).mul h.hb).add (h.hr.trans (((isBigO_refl Pt.t _).mul ptt).congr_left fun p => by ring))).congr_left fun p => by ring
  have c : (fun p => |f p| - f p) =O[⊤] fun p => (f p - 1)^2 := bo1 (fun p => sub_nonneg.2 (le_abs_self _)) fun p => by
    --> p : Pt A L  ⊢ |f p| - f p ≤ (f p - 1) ^ 2
    rcases abs_cases (f p) with k | k <;> rw [k.1] <;> nlinarith [sq_nonneg (f p - 1), sq_nonneg (f p)]
  exact ⟨ptt, h.ha, h.hb, (h.hr.add ((c.trans (a.pow 2)).congr_right (by simp))).congr_left fun p => by ring⟩
lemma exY (h : ∀ y, ‖A y‖ ≤ L) {F : Space → Space} (l : ∀ x y, ‖F x - F y‖ ≤ L * ‖x-y‖) (z : ∀ b, F (RR b) = 0) (c) :
    Ex Pt.t (fun p : Pt A L => Nn p.x p.u p.D) (fun p => ∑ i, ‖p.g i‖^2/2 + Vt c (fun i => p.x i + p.t • F (p.x i)) * p.u^2)
      (fun p => ∑ i, ‖p.D i‖^2/2 + Vt c p.x * p.u^2) (fun p => -∑ i, ⟪p.D i, A (p.x i) (p.D i)⟫ + dV F p.x * p.u^2) := by
  have e0 := fun i j => (Ex.con ptt fun _ => 1/2).mul (exC (fun p : Pt A L => p.x i - p.x j) (fun p => F (p.x i) - F (p.x j)) fun p => l _ _)
  --> e0 : ∀ (i j : Fin 34), Ex Pt.t (fun p => 1 / 2 * (1 / ‖p.x i - p.x j‖)) (fun p => 1 / 2 * (1 / ‖p.x i - p.x j + p.t • (F (p.x i) - F (p.x j))‖)) (fun p => 1 / 2 * (1 / ‖p.x i - p.x j‖)) fun p => 1 / 2 * -cv (p.x i - p.x j) (F (p.x i) - F (p.x j)) + 0 * (1 / ‖p.x i - p.x j‖)
  have e1 := fun i => Ex.sum (e0 i) (by intros; /-> i i✝ : Fin 34;  p✝ : Pt A L  ⊢ 0 ≤ 1 / 2 * (1 / ‖p✝.x i - p✝.x i✝‖) -/ positivity)
  --> e1 : ∀ (i : Fin 34), Ex Pt.t (fun p => ∑ i_1, 1 / 2 * (1 / ‖p.x i - p.x i_1‖)) (fun p => ∑ i_1, 1 / 2 * (1 / ‖p.x i - p.x i_1 + p.t • (F (p.x i) - F (p.x i_1))‖)) (fun p => ∑ i_1, 1 / 2 * (1 / ‖p.x i - p.x i_1‖)) fun p => ∑ i_1, (1 / 2 * -cv (p.x i - p.x i_1) (F (p.x i) - F (p.x i_1)) + 0 * (1 / ‖p.x i - p.x i_1‖))
  have e2 := Ex.sum e1 (by intros; /-> i✝ : Fin 34;  p✝ : Pt A L  ⊢ 0 ≤ ∑ i, 1 / 2 * (1 / ‖p✝.x i✝ - p✝.x i‖) -/ positivity)
  --> e2 : Ex Pt.t (fun p => ∑ i, ∑ i_1, 1 / 2 * (1 / ‖p.x i - p.x i_1‖)) (fun p => ∑ i, ∑ i_1, 1 / 2 * (1 / ‖p.x i - p.x i_1 + p.t • (F (p.x i) - F (p.x i_1))‖)) (fun p => ∑ i, ∑ i_1, 1 / 2 * (1 / ‖p.x i - p.x i_1‖)) fun p => ∑ i, ∑ i_1, (1 / 2 * -cv (p.x i - p.x i_1) (F (p.x i) - F (p.x i_1)) + 0 * (1 / ‖p.x i - p.x i_1‖))
  have a0 := fun i b => (Ex.con ptt fun _ => ZZ b).mul (exC (fun p : Pt A L => p.x i - RR b) (fun p => F (p.x i) - F (RR b)) fun p => l _ _)
  --> a0 : ∀ (i : Fin 34) (b : Fin 11), Ex Pt.t (fun p => ZZ b * (1 / ‖p.x i - RR b‖)) (fun p => ZZ b * (1 / ‖p.x i - RR b + p.t • (F (p.x i) - F (RR b))‖)) (fun p => ZZ b * (1 / ‖p.x i - RR b‖)) fun p => ZZ b * -cv (p.x i - RR b) (F (p.x i) - F (RR b)) + 0 * (1 / ‖p.x i - RR b‖)
  have a1 := fun i => Ex.sum (a0 i) (fun b _ => by have := ZZp b; /-> i : Fin 34;  b : Fin 11;  x✝ : Pt A L;  this : 0 ≤ ZZ b  ⊢ 0 ≤ ZZ b * (1 / ‖x✝.x i - RR b‖) -/ positivity)
  --> a1 : ∀ (i : Fin 34), Ex Pt.t (fun p => ∑ i_1, ZZ i_1 * (1 / ‖p.x i - RR i_1‖)) (fun p => ∑ i_1, ZZ i_1 * (1 / ‖p.x i - RR i_1 + p.t • (F (p.x i) - F (RR i_1))‖)) (fun p => ∑ i_1, ZZ i_1 * (1 / ‖p.x i - RR i_1‖)) fun p => ∑ i_1, (ZZ i_1 * -cv (p.x i - RR i_1) (F (p.x i) - F (RR i_1)) + 0 * (1 / ‖p.x i - RR i_1‖))
  have a2 := Ex.sum a1 (fun i p => by simpa only [At] using Atp (p.x i))
  --> a2 : Ex Pt.t (fun p => ∑ i, ∑ i_1, ZZ i_1 * (1 / ‖p.x i - RR i_1‖)) (fun p => ∑ i, ∑ i_1, ZZ i_1 * (1 / ‖p.x i - RR i_1 + p.t • (F (p.x i) - F (RR i_1))‖)) (fun p => ∑ i, ∑ i_1, ZZ i_1 * (1 / ‖p.x i - RR i_1‖)) fun p => ∑ i, ∑ i_1, (ZZ i_1 * -cv (p.x i - RR i_1) (F (p.x i) - F (RR i_1)) + 0 * (1 / ‖p.x i - RR i_1‖))
  have b1 : (fun p : Pt A L => Ee p.x) =O[⊤] fun p => Ee p.x + ∑ i, At (p.x i) + 1 := bo1 (fun p => Eep _) fun p => by linarith [Asp p.x]
  have b2 : (fun p : Pt A L => ∑ i, At (p.x i)) =O[⊤] fun p => Ee p.x + ∑ i, At (p.x i) + 1 := bo1 (fun p => Asp _) fun p => by linarith [Eep p.x]
  have b3 : (fun _ : Pt A L => c) =O[⊤] fun p => Ee p.x + ∑ i, At (p.x i) + 1 := bo |c| fun p => by nlinarith [Asp p.x, Eep p.x, abs_nonneg c]
  --> b3 : (fun x => c) =O[⊤] fun p => Ee p.x + ∑ i, At (p.x i) + 1
  have v := ((e2.mono b1).sub (a2.mono b2)).add ((Ex.con ptt _).mono b3)
  have n1 : ∀ p : Pt A L, 0 ≤ ∑ i, ‖p.D i‖^2/2 := fun p => by positivity
  have n2 : ∀ p : Pt A L, 0 ≤ (Ee p.x + ∑ i, At (p.x i) + 1) * p.u^2 := fun p => mul_nonneg (add_nonneg (add_nonneg (Eep _) (Asp _)) zero_le_one) (sq_nonneg _)
  have k := ((Ex.sum (exK h) (by intros; positivity)).mono (bo1 n1 fun p => le_add_of_nonneg_right (n2 p))).add
    ((v.mul (Ex.con ptt fun p => p.u^2)).mono (bo1 n2 fun p => le_add_of_nonneg_left (n1 p)))
  refine k.eq fun p => ⟨rfl, ?_, rfl, ?_⟩
  --> p : Pt A L
  --> ⊢ ∑ i, ‖p.g i‖ ^ 2 / 2 + (∑ i, ∑ i_1, 1 / 2 * (1 / ‖p.x i - p.x i_1 + p.t • (F (p.x i) - F (p.x i_1))‖) - ∑ i, ∑ i_1, ZZ i_1 * (1 / ‖p.x i - RR i_1 + p.t • (F (p.x i) - F (RR i_1))‖) + c) * p.u ^ 2 = …
  · simp only [Vt, Ee, At, z, sub_zero, smul_sub, add_sub_add_comm]
    --> ⊢ ∑ i, ‖p.g i‖ ^ 2 / 2 + (∑ x, ∑ x_1, 1 / 2 * (1 / ‖p.x x - p.x x_1 + (p.t • F (p.x x) - p.t • F (p.x x_1))‖) - ∑ x, ∑ x_1, ZZ x_1 * (1 / ‖p.x x - RR x_1 + p.t • F (p.x x)‖) + c) * p.u ^ 2 = ∑ i, ‖p.g i‖ ^ 2 / 2 + (∑ x, ∑ x_1, 1 / 2 * (1 / ‖p.x x - p.x x_1 + (p.t • F (p.x x) - p.t • F (p.x x_1))‖) - ∑ i, ∑ x, ZZ x * (1 / ‖p.x i + p.t • F (p.x i) - RR x‖) + c) * p.u ^ 2
    simp only [add_sub_right_comm _ _ (RR _)]
  --> p : Pt A L
  --> ⊢ ∑ i, -⟪p.D i, (A (p.x i)) (p.D i)⟫ + ((∑ i, ∑ i_1, 1 / 2 * (1 / ‖p.x i - p.x i_1‖) - ∑ i, ∑ i_1, ZZ i_1 * (1 / ‖p.x i - RR i_1‖) + c) * 0 + (∑ i, ∑ i_1, (1 / 2 * -cv (p.x i - p.x i_1) (F (p.x i) - F (p.x i_1)) + 0 * (1 / ‖p.x i - p.x i_1‖)) - ∑ i, ∑ i_1, (ZZ i_1 * -cv (p.x i - RR i_1) (F (p.x i) - F (RR i_1)) + 0 * (1 / ‖p.x i - RR i_1‖)) + 0) * p.u ^ 2) = …
  · simp only [dV, z, sub_zero, zero_mul, mul_zero, add_zero, mul_neg, Finset.sum_neg_distrib]; /-> ⊢ -∑ x, ⟪p.D x, (A (p.x x)) (p.D x)⟫ + (0 + (-∑ x, ∑ x_1, 1 / 2 * cv (p.x x - p.x x_1) (F (p.x x) - F (p.x x_1)) - -∑ x, ∑ x_1, ZZ x_1 * cv (p.x x - RR x_1) (F (p.x x))) * p.u ^ 2) = -∑ x, ⟪p.D x, (A (p.x x)) (p.D x)⟫ + (∑ i, ∑ b, ZZ b * cv (p.x i - RR b) (F (p.x i)) - ∑ i, ∑ j, 1 / 2 * cv (p.x i - p.x j) (F (p.x i) - F (p.x j))) * p.u ^ 2 -/ ring
end
lemma Ts.iN {ψ} (h : Ts ψ) : Integrable fun x => Nn x (ψ x) (Gr ψ · x) := (inS fun i => (h.ig i).div_const 2).add (h.iv ((liEe.add (liS liA)).add (locallyIntegrable_const 1)))
lemma Ts.im {ψ} (h : Ts ψ) (c) {m : Cf → ℝ} (k : Continuous m) : Integrable fun x => m x * den c ψ x :=
  ((h.id c).integrableOn.continuousOn_mul k.continuousOn h.k).integrable_of_forall_notMem_eq_zero fun x n => by simp [den, Gr0 n, image_eq_zero_of_notMem_tsupport n]
def Va (c : ℝ) (G : (Cf → ℝ) → Cf → ℝ) := ∃ C > 0, ∀ᶠ t in 𝓝[>] (0:ℝ), ∀ ψ, Ts ψ → Pauli 17 ψ → IG (fun x => den c ψ x + t * G ψ x + C * t^2 * Nn x (ψ x) (Gr ψ · x)) 0
lemma va1 {c} (P : IsPos c) {F : Space → Space} (s : Sm F) (k : HasCompactSupport F) (z : ∀ b, F (RR b) = 0) :
    Va c fun ψ x => -∑ i, ⟪Gr ψ i x, fderiv ℝ F (x i) (Gr ψ i x)⟫ + dV F x * ψ x^2 + (∑ i, tr3 (fderiv ℝ F (x i))) * den c ψ x := by
  have cA := s.continuous_fderiv (by simp)
  --> cA : Continuous (fderiv ℝ F)
  have cF := s.continuous
  --> cF : Continuous F
  obtain ⟨L,h⟩ := cA.bounded_above_of_compact_support (k.fderiv ℝ)
  --> L : ℝ;  h : ∀ (x : Space), ‖fderiv ℝ F x‖ ≤ L
  have L0 := (norm_nonneg _).trans (h 0)
  --> L0 : 0 ≤ L
  have l : ∀ x y, ‖F x - F y‖ ≤ L * ‖x-y‖ := fun x y => convex_univ.norm_image_sub_le_of_norm_fderiv_le (fun x _ => (smd s x).differentiableAt) (fun x _ => h x) trivial trivial
  obtain ⟨C,C0,hC⟩ := ((exD h .univ).abs.mul (exY h l z c)).le fun p => by simpa using Nnp _ _ _
  --> C : ℝ;  C0 : C > 0
  refine ⟨C,C0,?_⟩
  --> ⊢ ∀ᶠ (t : ℝ) in 𝓝[>] 0, ∀ (ψ : Cf → ℝ), Ts ψ → Pauli 17 ψ → IG (fun x => den c ψ x + t * (fun ψ x => …) ψ x + C * t ^ 2 * Nn x (ψ x) fun x_1 => Gr ψ x_1 x) 0
  filter_upwards [Ioo_mem_nhdsGT (show (0:ℝ) < 1/(2*L+1) by positivity)] with t ⟨t0,t1⟩ ψ hψ pa
  --> t : ℝ;  t0 : 0 < t;  t1 : t < 1 / (2 * L + 1);  ψ : Cf → ℝ;  hψ : Ts ψ;  pa : Pauli 17 ψ
  --> ⊢ IG (fun x => den c ψ x + t * (… + …) + …) 0
  rw [lt_div_iff₀ (by positivity)] at t1
  --> t1 : t * (2 * L + 1) < 1
  have tL : t * L ≤ 1/2 := by linarith
  have cg := hψ.cg
  --> cg : ∀ (i : Fin 34), Continuous (Gr ψ i)
  have I : Integrable fun x => den c ψ x + t * (-∑ i, ⟪Gr ψ i x, fderiv ℝ F (x i) (Gr ψ i x)⟫ + dV F x * ψ x^2 + (∑ i, tr3 (fderiv ℝ F (x i))) * den c ψ x) + C * t^2 * Nn x (ψ x) (Gr ψ · x) := by
    refine ((hψ.id c).add ((((hψ.ic (by fun_prop) (by intro x a b; simp [b])).fun_add (hψ.iv ?_)).fun_add (hψ.im c (by unfold tr3; fun_prop))).const_mul t)).add (hψ.iN.const_mul _)
    --> ⊢ LocallyIntegrable (dV F) volume
    refine LocallyIntegrable.sub (liS fun i => liS fun b => liC ?_ _) (liS fun i => liS fun j => liC ?_ _)
    --> i : Fin 34;  b : Fin 11  ⊢ LocallyIntegrable (fun x => cv (x i - RR b) (F (x i))) volume
    · exact liM (liC (liP i (RR b)) L) (by unfold cv; fun_prop) fun x => cvb (by simpa [z] using l (x i) (RR b))
    --> i j : Fin 34  ⊢ LocallyIntegrable (fun x => cv (x i - x j) (F (x i) - F (x j))) volume
    · exact liM (liC (liE i j) L) (by unfold cv; fun_prop) fun x => cvb (l _ _)
  refine ⟨I, ?_⟩
  --> ⊢ 0 ≤ ∫ (x : Cf), … x
  let Φ : Cf → Cf := fun x i => x i + t • F (x i)
  let B : Cf → Cf →L[ℝ] Cf := fun x => .pi fun i => (ContinuousLinearMap.id ℝ Space + t • fderiv ℝ F (x i)).comp (.proj i)
  have dΦ : ∀ x, HasFDerivAt Φ (B x) x := fun x => hasFDerivAt_pi.2 fun i => by
    --> x : Cf;  i : Fin 34
    --> ⊢ HasFDerivAt (fun x => x i + t • F (x i)) ((ContinuousLinearMap.id ℝ Space + t • fderiv ℝ F (x i)) ∘SL ContinuousLinearMap.proj i) x
    have := ((hasFDerivAt_id (x i)).add ((smd s (x i)).const_smul t)).comp x (hasFDerivAt_apply (𝕜 := ℝ) i x)
    --> this : HasFDerivAt ((id + t • F) ∘ fun f => f i) ((ContinuousLinearMap.id ℝ Space + t • fderiv ℝ F (x i)) ∘SL ContinuousLinearMap.proj i) x
    exact this
  have ap : ApproximatesLinearOn Φ (ContinuousLinearEquiv.refl ℝ Cf : Cf →L[ℝ] Cf) univ (1/2) := fun x _ y _ => by
    --> x : Cf;  x✝¹ : x ∈ univ;  y : Cf;  x✝ : y ∈ univ
    --> ⊢ ‖Φ x - Φ y - ↑(ContinuousLinearEquiv.refl ℝ Cf) (x - y)‖ ≤ ↑(1 / 2) * ‖x - y‖
    refine (pi_norm_le_iff_of_nonneg (by positivity)).2 fun i => ?_
    --> i : Fin 34  ⊢ ‖(Φ x - Φ y - ↑(ContinuousLinearEquiv.refl ℝ Cf) (x - y)) i‖ ≤ ↑(1 / 2) * ‖x - y‖
    calc _ = ‖t • (F (x i) - F (y i))‖ := by congr 1; simp [Φ]; /-> ⊢ x i + t • F (x i) - (y i + t • F (y i)) - (x i - y i) = t • (F (x i) - F (y i)) -/ module
      _ ≤ t * L * ‖(x-y) i‖ := by rw [norm_smul, norm_of_nonneg t0.le, mul_assoc]; gcongr; /-> ⊢ ‖F (x i) - F (y i)‖ ≤ L * ‖(x - y) i‖ -/ exact l _ _
      _ ≤ _ := by push_cast; gcongr; /-> ⊢ ‖(x - y) i‖ ≤ ‖x - y‖ -/ exact norm_le_pi_norm _ _
  let H := ap.toHomeomorph Φ (Or.inr (by simp; /-> ⊢ 2⁻¹ < 1 -/ norm_num))
  have inj : ∀ x, Injective (B x) := fun x => (injective_iff_map_eq_zero _).2 fun v e => funext fun i => by
    --> x v : Cf;  e : (B x) v = 0;  i : Fin 34  ⊢ v i = 0 i
    have e : v i + t • fderiv ℝ F (x i) (v i) = 0 := congrFun e i
    have := congrArg norm (eq_neg_of_add_eq_zero_left e)
    --> this : ‖v i‖ = ‖-(t • (fderiv ℝ F (x i)) (v i))‖
    rw [norm_neg, norm_smul, norm_of_nonneg t0.le] at this
    --> this : ‖v i‖ = t * ‖(fderiv ℝ F (x i)) (v i)‖
    exact norm_le_zero_iff.1 (by nlinarith only [this, t0, tL, (fderiv ℝ F (x i)).le_of_opNorm_le (h _) (v i), norm_nonneg (v i)])
  have sH : Sm H.symm := H.contDiff_symm (f₀' := fun x => (LinearEquiv.ofInjectiveEndo (B x).toLinearMap (inj x)).toContinuousLinearEquiv) dΦ
    (contDiff_pi.2 fun i => (contDiff_apply ℝ Space i).add ((s.comp (contDiff_apply ℝ Space i)).const_smul t))
  have tθ : Ts (ψ ∘ H.symm) := ⟨hψ.s.comp sH, hψ.k.comp_homeomorph _⟩
  have e : ∀ x, (ψ ∘ H.symm) (Φ x) = ψ x := fun x => congrArg ψ (H.symm_apply_apply x)
  have bi : Bijective Φ := H.bijective
  generalize ψ ∘ H.symm = θ at *
  --> θ : Cf → ℝ;  tθ : Ts θ;  e : ∀ (x : Cf), θ (Φ x) = ψ x
  have p := P θ tθ fun a b n m y => by
    --> a b : Fin 34;  n : a ≠ b;  m : ↑a < 17 ↔ ↑b < 17;  y : Fin 34 → Space
    --> ⊢ θ (y ∘ ⇑(Equiv.swap a b)) = -θ y
    obtain ⟨x,rfl⟩ := bi.2 y
    --> x : Cf  ⊢ θ (Φ x ∘ ⇑(Equiv.swap a b)) = -θ (Φ x)
    rw [e, ← pa a b n m, ← e]; /-> ⊢ θ (Φ x ∘ ⇑(Equiv.swap a b)) = θ (Φ (x ∘ ⇑(Equiv.swap a b))) -/ rfl
  --> p : 0 ≤ ∫ (x : Cf), den c θ x
  have ch := integral_image_eq_integral_abs_det_fderiv_smul volume MeasurableSet.univ (fun x _ => (dΦ x).hasFDerivWithinAt) bi.1.injOn (den c θ)
  --> ch : ∫ (x : Cf) in Φ '' univ, den c θ x = ∫ (x : Cf) in univ, |(B x).det| • den c θ (Φ x)
  have ci := integrableOn_image_iff_integrableOn_abs_det_fderiv_smul volume MeasurableSet.univ (fun x _ => (dΦ x).hasFDerivWithinAt) bi.1.injOn (den c θ)
  --> ci : IntegrableOn (den c θ) (Φ '' univ) volume ↔ IntegrableOn (fun x => |(B x).det| • den c θ (Φ x)) univ volume
  simp only [image_univ, bi.2.range_eq, Measure.restrict_univ, integrableOn_univ] at ch ci
  --> ch : ∫ (x : Cf), den c θ x = ∫ (x : Cf), |(B x).det| • den c θ (Φ x)
  --> ci : Integrable (den c θ) volume ↔ Integrable (fun x => |(B x).det| • den c θ (Φ x)) volume
  refine (p.trans_eq ch).trans (integral_mono (ci.1 (tθ.id c)) I fun x => ?_)
  --> x : Cf  ⊢ |(B x).det| • den c θ (Φ x) ≤ …
  have := hC ⟨t, x, ψ x, (Gr ψ · x), (Gr θ · (Φ x)), t0.le, by nlinarith only [t0,t1,L0], tL, fun i v => by
    --> i : Fin 34;  v : Space
    --> ⊢ ⟪Gr ψ i x, v⟫ = ⟪Gr θ i (Φ x), v⟫ + t * ⟪Gr θ i (Φ x), (fderiv ℝ F (x i)) v⟫
    have d := ((smd tθ.s _).comp x (dΦ x)).fderiv
    --> d : fderiv ℝ (θ ∘ Φ) x = fderiv ℝ θ (Φ x) ∘SL B x
    rw [show θ ∘ Φ = ψ from funext e] at d
    --> d : fderiv ℝ ψ x = fderiv ℝ θ (Φ x) ∘SL B x
    rw [← inner_smul_right, ← inner_add_right, Gr_in, Gr_in, d, ContinuousLinearMap.comp_apply]
    --> ⊢ (fderiv ℝ θ (Φ x)) ((B x) (Pi.single i v)) = (fderiv ℝ θ (Φ x)) (Pi.single i (v + t • (fderiv ℝ F (x i)) v))
    congr 1; ext1 j; /-> j : Fin 34  ⊢ (B x) (Pi.single i v) j = Pi.single i (v + t • (fderiv ℝ F (x i)) v) j -/ by_cases q : j = i <;> simp [B, q]⟩
  simpa only [B, ContinuousLinearMap.det_pi, den, e, one_mul, smul_eq_mul] using this
lemma va2 {c} (P : IsPos c) {m : Space → ℝ} {n : Space → Space} (s : Sm m) (cn : Continuous n) (d : ∀ y, HasFDerivAt m (innerSL ℝ (n y)) y) {a b} (bm : ∀ y, |m y| ≤ a) (bn : ∀ y, ‖n y‖ ≤ b) :
    Va c fun ψ x => -(∑ i, m (x i)) * den c ψ x - ∑ i, ψ x * ⟪Gr ψ i x, n (x i)⟫/2 := by
  let α := Pt (fun _ => 0) 0
  have b0 := (norm_nonneg _).trans (bn 0)
  --> b0 : 0 ≤ b
  have Y := (exY (A := fun _ => 0) (L := 0) (F := fun _ => 0) (by simp) (by simp) (by simp) c).ha
  --> Y : (fun p => ∑ i, ‖p.D i‖ ^ 2 / 2 + Vt c p.x * p.u ^ 2) =O[⊤] fun p => Nn p.x p.u p.D
  have o := isBigO_refl (fun _ : α => (1:ℝ)) ⊤
  --> o : (fun x => 1) =O[⊤] fun x => 1
  have M := Ex.lin ptt o ((bo (f := fun p : α => ∑ i, m (p.x i)) (34*a) fun p => (Finset.abs_sum_le_sum_abs _ _).trans ((Finset.sum_le_sum fun i _ => bm _).trans (by simp))).const_mul_left (-1/2))
  --> M : Ex Pt.t (fun x => 1) (fun p => 1 + p.t * (-1 / 2 * ∑ i, m (p.x i))) (fun x => 1) fun x => -1 / 2 * ∑ i, m (x.x i)
  have T := Ex.lin ptt (isBigO_zero _ _) o
  --> T : Ex Pt.t (fun x => 1) (fun p => 0 + p.t * 1) (fun _x => 0) fun x => 1
  have N : ∀ (p : α) i, ‖p.D i‖^2/2 + p.u^2 ≤ Nn p.x p.u p.D := fun p i => add_le_add
    (Finset.single_le_sum (f := fun i => ‖p.D i‖^2/2) (by intros; positivity) (Finset.mem_univ i)) (by nlinarith [Asp p.x, Eep p.x, sq_nonneg p.u])
  have U : (fun p : α => ∑ i, p.u * ⟪p.D i, n (p.x i)⟫/2) =O[⊤] fun p => Nn p.x p.u p.D := (IsBigO.sum (s := .univ) fun i _ => bo (f := fun p : α => p.u * ⟪p.D i, n (p.x i)⟫/2) b fun p => by
    --> i : Fin 34;  x✝ : i ∈ Finset.univ;  p : α  ⊢ |p.u * ⟪p.D i, n (p.x i)⟫ / 2| ≤ b * Nn p.x p.u p.D
    grw [← N p i, abs_div, abs_mul, abs_real_inner_le_norm, bn, abs_two, ← sq_abs p.u]
    --> ⊢ |p.u| * (‖p.D i‖ * b) / 2 ≤ b * (‖p.D i‖ ^ 2 / 2 + |p.u| ^ 2)
    nlinarith [mul_nonneg b0 (sq_nonneg (‖p.D i‖ - |p.u|)), mul_nonneg b0 (sq_nonneg |p.u|), mul_nonneg b0 (sq_nonneg ‖p.D i‖)]).congr_left (by simp)
  have V : (fun p : α => ∑ i, p.u^2 * ‖n (p.x i)‖^2/8) =O[⊤] fun p => Nn p.x p.u p.D := (IsBigO.sum (s := .univ) fun i _ => bo (f := fun p : α => p.u^2 * ‖n (p.x i)‖^2/8) (b^2) fun p => by
    --> i : Fin 34;  x✝ : i ∈ Finset.univ;  p : α  ⊢ |p.u ^ 2 * ‖n (p.x i)‖ ^ 2 / 8| ≤ b ^ 2 * Nn p.x p.u p.D
    grw [← N p i, abs_of_nonneg (by positivity), bn]
    --> ⊢ p.u ^ 2 * b ^ 2 / 8 ≤ b ^ 2 * (‖p.D i‖ ^ 2 / 2 + p.u ^ 2)
    nlinarith [sq_nonneg (b*p.u), sq_nonneg (b*‖p.D i‖)]).congr_left (by simp)
  obtain ⟨C,C0,hC⟩ := ((((M.mul M).mul ((Ex.con ptt _).mono Y)).sub ((M.mul T).mul ((Ex.con ptt _).mono U))).add ((T.mul T).mul ((Ex.con ptt _).mono V))).le fun p => by simpa using Nnp _ _ _
  --> C : ℝ;  C0 : C > 0
  refine ⟨C,C0,?_⟩
  --> ⊢ ∀ᶠ (t : ℝ) in 𝓝[>] 0, ∀ (ψ : Cf → ℝ), Ts ψ → Pauli 17 ψ → IG (fun x => den c ψ x + t * (fun ψ x => …) ψ x + C * t ^ 2 * Nn x (ψ x) fun x_1 => Gr ψ x_1 x) 0
  filter_upwards [Ioo_mem_nhdsGT one_pos] with t ⟨t0,t1⟩ ψ h pa
  --> t : ℝ;  t0 : 0 < t;  t1 : t < 1;  ψ : Cf → ℝ;  h : Ts ψ;  pa : Pauli 17 ψ
  --> ⊢ IG (fun x => den c ψ x + t * ((-∑ i, m (x i)) * den c ψ x - ∑ i, ψ x * ⟪Gr ψ i x, n (x i)⟫ / 2) + …) 0
  have cg := h.cg; have cψ := h.s.continuous
  --> cg : ∀ (i : Fin 34), Continuous (Gr ψ i);  cψ : Continuous ψ
  have I : Integrable fun x => den c ψ x + t * (-(∑ i, m (x i)) * den c ψ x - ∑ i, ψ x * ⟪Gr ψ i x, n (x i)⟫/2) + C * t^2 * Nn x (ψ x) (Gr ψ · x) := by
    have := s.continuous
    --> this : Continuous m
    exact ((h.id c).add (((h.im c (by fun_prop)).sub (h.ic (by fun_prop) (by intro x a b; simp [a]))).const_mul t)).add (h.iN.const_mul _)
  let K := fun x : Cf => 1 + t * (-1/2 * ∑ i, m (x i))
  have tθ : Ts fun x => K x * ψ x := ⟨(contDiff_const.add (contDiff_const.mul (contDiff_const.mul (ContDiff.sum fun i _ => s.comp (contDiff_apply ℝ Space i))))).mul h.s, h.k.mul_left⟩
  refine ⟨I, (P _ tθ fun a b n q x => by simp only [pa a b n q, K, comp_apply, Equiv.sum_comp (Equiv.swap a b) (fun i => m (x i)), mul_neg]).trans (integral_mono (tθ.id c) I fun x => ?_)⟩
  --> x : Cf  ⊢ den c (fun x => K x * ψ x) x ≤ …
  refine le_trans (le_of_eq ?_) (hC ⟨t,x,ψ x,(Gr ψ · x),(Gr ψ · x),t0.le,t1.le,by simp,by simp⟩ |>.trans_eq (by simp only [den]; ring))
  have g : ∀ i, Gr (fun x => K x * ψ x) i x = K x • Gr ψ i x + (-t/2*ψ x) • n (x i) := fun i => by
    --> i : Fin 34  ⊢ Gr (fun x => K x * ψ x) i x = K x • Gr ψ i x + (-t / 2 * ψ x) • n (x i)
    have : HasFDerivAt (fun y => ∑ j, m (update x i y j)) (innerSL ℝ (n (x i))) (x i) := by
      simp only [Fin.sum_univ_succAbove _ i, update_self, update_of_ne (Fin.succAbove_ne i _)]; /-> ⊢ HasFDerivAt (fun y => m y + ∑ x_1, m (x (i.succAbove x_1))) ((innerSL ℝ) (n (x i))) (x i) -/ exact (d _).add_const _
    refine Gr_eq tθ.s ((((this.const_mul (-1/2)).const_mul t).const_add 1).fun_mul (Gr_at h.s i x)) fun v => ?_
    --> v : Space
    --> ⊢ ((1 + t * (-1 / 2 * ∑ j, m (update x i (x i) j))) • (innerSL ℝ) (Gr ψ i x) + ψ (update x i (x i)) • t • (-1 / 2) • (innerSL ℝ) (n (x i))) v = ⟪…, v⟫
    simp [inner_add_left, real_inner_smul_left, K]; /-> ⊢ ψ x * (t * (-1 / 2 * ⟪n (x i), v⟫)) = -t / 2 * ψ x * ⟪n (x i), v⟫ -/ ring
  have e : ∀ i, ‖Gr (fun x => K x * ψ x) i x‖^2/2 = K x^2 * (‖Gr ψ i x‖^2/2) + (-K x*t) * (ψ x * ⟪Gr ψ i x, n (x i)⟫/2) + t^2 * (ψ x^2 * ‖n (x i)‖^2/8) := fun i => by
    --> i : Fin 34
    --> ⊢ ‖Gr (fun x => K x * ψ x) i x‖ ^ 2 / 2 = K x ^ 2 * (‖Gr ψ i x‖ ^ 2 / 2) + -K x * t * (ψ x * ⟪Gr ψ i x, n (x i)⟫ / 2) + t ^ 2 * (ψ x ^ 2 * ‖n (x i)‖ ^ 2 / 8)
    rw [g]; simp [no3, in3]; ring
  simp only [den, e, Finset.sum_add_distrib, ← Finset.mul_sum]
  simp only [K]; ring

def Vs (r : ℝ) : ℝ := if r < 0.0000571 then 8/r - 8*(3*0.0000571^2 - r^2)/(2*0.0000571^3) else 0
lemma liVs (i) : LocallyIntegrable fun x : Cf => Vs ‖x i - RR 0‖ := by
  refine liM ((liC (liP i (RR 0)) 8).add (locallyIntegrable_const 1000000)) (Measurable.ite (measurableSet_lt (by fun_prop) (by fun_prop)) (by fun_prop) (by fun_prop)) fun x => ?_
  --> x : Cf  ⊢ |Vs ‖x i - RR 0‖| ≤ ((fun x => 8 * (1 / ‖x i - RR 0‖)) + fun x => 1000000) x
  have := norm_nonneg (x i - RR 0)
  --> this : 0 ≤ ‖x i - RR 0‖
  simp only [Pi.add_apply, Vs, mul_one_div]
  --> ⊢ |if ‖x i - RR 0‖ < 571e-7 then 8 / ‖x i - RR 0‖ - 8 * (3 * 571e-7 ^ 2 - ‖x i - RR 0‖ ^ 2) / (2 * 571e-7 ^ 3) else 0| ≤ 8 / ‖x i - RR 0‖ + 1000000
  generalize ‖x i - RR 0‖ = r at *
  --> r : ℝ;  this : 0 ≤ r
  --> ⊢ |if r < 571e-7 then 8 / r - 8 * (3 * 571e-7 ^ 2 - r ^ 2) / (2 * 571e-7 ^ 3) else 0| ≤ 8 / r + 1000000
  have p : 0 ≤ 8/r := by positivity
  split_ifs with h
  --> h : r < 571e-7  ⊢ |8 / r - 8 * (3 * 571e-7 ^ 2 - r ^ 2) / (2 * 571e-7 ^ 3)| ≤ 8 / r + 1000000
  · rw [abs_le]; norm_num at h ⊢; /-> h : r < 571 / 10000000  ⊢ -1000000 ≤ 8 / r - 8 * (978123 / 100000000000000 - r ^ 2) / (186169411 / 500000000000000000000) + 8 / r ∧ 8 / r ≤ 8 / r + 1000000 + 8 * (978123 / 100000000000000 - r ^ 2) / (186169411 / 500000000000000000000) -/ constructor <;> nlinarith
  --> h : ¬r < 571e-7  ⊢ |0| ≤ 8 / r + 1000000
  · simp; /-> ⊢ 0 ≤ 8 / r + 1000000 -/ positivity
lemma Vsp {r} (h : 0 < r) : 0 ≤ Vs r := by
  unfold Vs; split_ifs
  --> h✝ : r < 571e-7  ⊢ 0 ≤ 8 / r - 8 * (3 * 571e-7 ^ 2 - r ^ 2) / (2 * 571e-7 ^ 3)
  · exact le_of_le_of_eq (by positivity : 0 ≤ 4*(r-0.0000571)^2*(r+2*0.0000571)/r/0.0000571^3) (by field_simp; /-> ⊢ 4 * (r - 571e-7) ^ 2 * 2 * (r + 571e-7 * 2) = 8 * (571e-7 ^ 3 * 2 - r * (571e-7 ^ 2 * 3 - r ^ 2)) -/ ring)
  --> h✝ : ¬r < 571e-7  ⊢ 0 ≤ 0
  · rfl
lemma aeP (i) (p : Space) : ∀ᵐ x : Cf, x i ≠ p := Measure.ae_eval_ne (fun _ : Fin 34 => (volume : Measure Space)) i p
lemma aeE : ∀ᵐ x : Cf, ∀ i j, i ≠ j → x i ≠ x j := …  -- left out, as it's proved elsewhere
lemma pot_eq (x : Cf) : coulomb nuclei x = Ee x - ∑ i, At (x i) := by
  rw [coulomb, Finset.sum_sub_distrib]; congr 1
  --> ⊢ ∑ x_1, ∑ j < x_1, 1 / ‖x x_1 - x j‖ = Ee x
  · have : ∀ i j, 1/‖x i - x j‖ = (if j < i then 1/‖x i - x j‖ else 0) + (if i < j then 1/‖x j - x i‖ else 0) := fun i j => by
      --> i j : Fin 34
      --> ⊢ 1 / ‖x i - x j‖ = (if j < i then 1 / ‖x i - x j‖ else 0) + if i < j then 1 / ‖x j - x i‖ else 0
      rcases lt_trichotomy i j with h | h | h
      --> h : i < j
      · simp [h, h.not_gt, norm_sub_rev]
      --> h : i = j
      · simp [h]
      --> h : j < i
      · simp [h, h.not_gt]
    simp only [Ee, ← Finset.mul_sum]
    --> ⊢ ∑ x_1, ∑ j < x_1, 1 / ‖x x_1 - x j‖ = 1 / 2 * ∑ i, ∑ i_1, 1 / ‖x i - x i_1‖
    rw [Finset.sum_congr rfl fun i _ => Finset.sum_congr (s₁ := .univ) rfl fun j _ => this i j]
    --> ⊢ ∑ x_1, ∑ j < x_1, 1 / ‖x x_1 - x j‖ = 1 / 2 * ∑ i, ∑ j, ((if j < i then 1 / ‖x i - x j‖ else 0) + if i < j then 1 / ‖x j - x i‖ else 0)
    simp only [Finset.sum_add_distrib]
    --> ⊢ ∑ x_1, ∑ j < x_1, 1 / ‖x x_1 - x j‖ = 1 / 2 * ((∑ x_1, ∑ x_2, if x_2 < x_1 then 1 / ‖x x_1 - x x_2‖ else 0) + ∑ x_1, ∑ x_2, if x_1 < x_2 then 1 / ‖x x_2 - x x_1‖ else 0)
    rw [Finset.sum_comm (f := fun i j => if i < j then 1/‖x j - x i‖ else 0)]
    --> ⊢ ∑ x_1, ∑ j < x_1, 1 / ‖x x_1 - x j‖ = 1 / 2 * (… + ∑ y, ∑ x_1, if x_1 < y then 1 / ‖x y - x x_1‖ else 0)
    simp only [← Finset.sum_filter, Finset.filter_gt_eq_Iio]; /-> ⊢ ∑ x_1, ∑ j < x_1, 1 / ‖x x_1 - x j‖ = 1 / 2 * (∑ x_1, ∑ j < x_1, 1 / ‖x x_1 - x j‖ + ∑ x_1, ∑ j < x_1, 1 / ‖x x_1 - x j‖) -/ ring
  --> ⊢ ∑ x_1, (List.map (fun n => n.1 / ‖x x_1 - n.2‖) nuclei).sum = ∑ i, At (x i)
  · refine Finset.sum_congr rfl fun i _ => ?_
    --> i : Fin 34;  x✝ : i ∈ Finset.univ  ⊢ (List.map (fun n => n.1 / ‖x i - n.2‖) nuclei).sum = At (x i)
    simp [nuclei, At, Fin.sum_univ_succ, ZZ, RR]; ring
lemma reduce {U : ℝ} (U0 : 0 ≤ U) (H : ∀ c, IsPos c → ∀ δ > 0, ∃ ε > 0, ∀ ψ, Ts ψ → Pauli 17 ψ → ∫ x, ψ x^2 = 1 → ∫ x, den c ψ x ≤ ε →
    ε + ∫ x, (∑ i, Vs ‖x i - RR 0‖) * ψ x^2 ≤ U + δ) : 0 ≤ quantity ∧ quantity ≤ U := by
  let S := molecule 34 17 nuclei
  let T := S.perturb fun x => ∑ i, Vs ‖x i - RR 0‖
  have q : quantity = sInf (T.energy '' {ψ | S.IsState ψ}) - sInf (S.energy '' {ψ | S.IsState ψ}) := rfl
  rw [q]
  --> ⊢ 0 ≤ sInf (T.energy '' {ψ | S.IsState ψ}) - sInf (S.energy '' {ψ | S.IsState ψ}) ∧ sInf (T.energy '' {ψ | S.IsState ψ}) - sInf (S.energy '' {ψ | S.IsState ψ}) ≤ U
  rcases eq_empty_or_nonempty {ψ | S.IsState ψ} with e | ne
  --> e : {ψ | S.IsState ψ} = ∅
  · simp [e, U0]
  --> ne : {ψ | S.IsState ψ}.Nonempty
  have e1 : ∀ ψ, Ts ψ → ∀ E, S.energy ψ = (∫ x, den (nuclearRepulsion nuclei - E) ψ x) + E * ∫ x, ψ x^2 := fun ψ h E => by
    --> ψ : Cf → ℝ;  h : Ts ψ;  E : ℝ
    --> ⊢ S.energy ψ = (∫ (x : Cf), den (nuclearRepulsion nuclei - E) ψ x) + E * ∫ (x : Cf), ψ x ^ 2
    rw [← integral_const_mul, ← integral_add (h.id _) (h.i2.const_mul _), Particles.energy]
    --> ⊢ ∫ (x : Fin 34 → Space), kinetic S.mass ψ x + S.potential x * ψ x ^ 2 = ∫ (a : Cf), den (nuclearRepulsion nuclei - E) ψ a + E * ψ a ^ 2
    congr 1; ext x
    --> x : Fin 34 → Space
    --> ⊢ kinetic S.mass ψ x + S.potential x * ψ x ^ 2 = den (nuclearRepulsion nuclei - E) ψ x + E * ψ x ^ 2
    simp only [S, molecule, kinetic, pot_eq, den, Vt, no3, Gr, Fin.sum_univ_three, mul_one, add_div]; ring
  have e2 : ∀ ψ, Ts ψ → T.energy ψ = S.energy ψ + ∫ x, (∑ i, Vs ‖x i - RR 0‖) * ψ x^2 := fun ψ h => by
    --> ψ : Cf → ℝ;  h : Ts ψ  ⊢ T.energy ψ = S.energy ψ + ∫ (x : Cf), (∑ i, Vs ‖x i - RR 0‖) * ψ x ^ 2
    rw [e1 ψ h 0, zero_mul, add_zero, ← integral_add (h.id _) (h.iv (liS liVs)), Particles.energy]
    --> ⊢ ∫ (x : Fin 34 → Space), kinetic T.mass ψ x + T.potential x * ψ x ^ 2 = ∫ (a : Cf), den (nuclearRepulsion nuclei - 0) ψ a + (∑ i, Vs ‖a i - RR 0‖) * ψ a ^ 2
    congr 1; ext x
    --> x : Fin 34 → Space  ⊢ … = den (nuclearRepulsion nuclei - 0) ψ x + (∑ i, Vs ‖x i - RR 0‖) * ψ x ^ 2
    simp only [T, Particles.perturb, S, molecule, kinetic, pot_eq, den, Vt, no3, Gr, Fin.sum_univ_three, mul_one, add_div]; ring
  have b1 : BddBelow (S.energy '' {ψ | S.IsState ψ}) := by
    refine ⟨nuclearRepulsion nuclei - 39304, ?_⟩
    --> ⊢ nuclearRepulsion nuclei - 39304 ∈ lowerBounds (S.energy '' {ψ | S.IsState ψ})
    rintro _ ⟨ψ,⟨s,k,_,N⟩,rfl⟩
    --> ψ : (Fin 34 → Space) → ℝ;  s : ContDiff ℝ (↑⊤) ψ;  k : HasCompactSupport ψ;  left✝ : S.Allowed ψ
    --> N : ∫ (x : Fin 34 → Space), ψ x ^ 2 = 1  ⊢ nuclearRepulsion nuclei - 39304 ≤ S.energy ψ
    have h : Ts ψ := ⟨s,k⟩
    rw [e1 ψ h (nuclearRepulsion nuclei - 39304), N, sub_sub_cancel]
    --> ⊢ nuclearRepulsion nuclei - 39304 ≤ (∫ (x : Cf), den 39304 ψ x) + (nuclearRepulsion nuclei - 39304) * 1
    have := ((IG.sum .univ fun i _ => h.hyd i).add (IG.of (h.id 39304) (-1))).fin (.of_forall fun x => by
      --> x : Cf  ⊢ ∑ i, (‖Gr ψ i x‖ ^ 2 / 4 + (1156 - At (x i)) * ψ x ^ 2) + -1 * den 39304 ψ x ≤ 0
      have : 0 ≤ ∑ i, ‖Gr ψ i x‖^2 := by positivity
      simp [den, Vt, Finset.sum_add_distrib, ← Finset.sum_mul, ← Finset.sum_div]
      --> ⊢ (∑ i, ‖Gr ψ i x‖ ^ 2) / 4 + (34 * 1156 - ∑ x_1, At (x x_1)) * ψ x ^ 2 + (-((Ee x - ∑ x_1, At (x x_1) + 39304) * ψ x ^ 2) + -((∑ i, ‖Gr ψ i x‖ ^ 2) / 2)) ≤ 0
      linarith [mul_nonneg (Eep x) (sq_nonneg (ψ x))])
    --> this : ∑ i, 0 + -1 * ∫ (x : Cf), den 39304 ψ x ≤ 0
    simp at this; /-> this : 0 ≤ ∫ (x : Cf), den 39304 ψ x -/ linarith
  set E := sInf (S.energy '' {ψ | S.IsState ψ})
  --> ⊢ 0 ≤ sInf (T.energy '' {ψ | S.IsState ψ}) - E ∧ sInf (T.energy '' {ψ | S.IsState ψ}) - E ≤ U
  have l1 : ∀ ψ, S.IsState ψ → E ≤ S.energy ψ := fun ψ h => csInf_le b1 ⟨ψ,h,rfl⟩
  have b2 : E ∈ lowerBounds (T.energy '' {ψ | S.IsState ψ}) := by
    rintro _ ⟨ψ,h,rfl⟩
    --> ψ : (Fin 34 → Space) → ℝ;  h : ψ ∈ {ψ | S.IsState ψ}  ⊢ E ≤ T.energy ψ
    rw [e2 ψ ⟨h.1,h.2.1⟩]
    --> ⊢ E ≤ S.energy ψ + ∫ (x : Cf), (∑ i, Vs ‖x i - RR 0‖) * ψ x ^ 2
    refine le_add_of_le_of_nonneg (l1 ψ h) (integral_nonneg_of_ae ?_)
    --> ⊢ 0 ≤ᵐ[volume] fun x => (∑ i, Vs ‖x i - RR 0‖) * ψ x ^ 2
    filter_upwards [eventually_all.2 fun i => aeP i (RR 0)] with x hx
    --> x : Cf;  hx : ∀ (i : Fin 34), x i ≠ RR 0  ⊢ 0 x ≤ (∑ i, Vs ‖x i - RR 0‖) * ψ x ^ 2
    exact mul_nonneg (Finset.sum_nonneg fun i _ => Vsp (norm_pos_iff.2 (sub_ne_zero.2 (hx i)))) (sq_nonneg _)
  refine ⟨sub_nonneg.2 (le_csInf (ne.image _) b2), le_of_forall_pos_le_add fun δ d => ?_⟩
  --> δ : ℝ;  d : 0 < δ  ⊢ sInf (T.energy '' {ψ | S.IsState ψ}) - E ≤ U + δ
  have P : IsPos (nuclearRepulsion nuclei - E) := by
    intro ψ h pa
    --> ψ : Cf → ℝ;  h : Ts ψ;  pa : Pauli 17 ψ  ⊢ 0 ≤ ∫ (x : Cf), den (nuclearRepulsion nuclei - E) ψ x
    by_cases z : ψ = 0
    --> z : ψ = 0
    · simp [z, den, Gr, no3]
    --> z : ¬ψ = 0
    obtain ⟨x,hx⟩ := Function.ne_iff.1 z
    --> x : Cf;  hx : ψ x ≠ 0 x
    have p : 0 < ∫ x, ψ x^2 := integral_pos_of_integrable_nonneg_nonzero (x := x) (h.s.continuous.pow 2) h.i2 (fun _ => sq_nonneg _) (pow_ne_zero _ hx)
    obtain ⟨s,hs⟩ : ∃ s : ℝ, s^2 = (∫ x, ψ x^2)⁻¹ := ⟨_, sq_sqrt (by positivity)⟩
    have t : Ts fun x => s * ψ x := ⟨contDiff_const.mul h.s, h.k.mul_left⟩
    have N : ∫ x, (s * ψ x)^2 = 1 := by simp only [mul_pow, integral_const_mul, hs, inv_mul_cancel₀ p.ne']
    have := l1 _ ⟨t.s, t.k, fun a b n m x => by simp [pa a b n m], N⟩
    --> this : E ≤ S.energy fun x => s * ψ x
    have e : ∀ c x, den c (fun x => s * ψ x) x = s^2 * den c ψ x := fun c x => den_perm h.s 1 c s x
    simp only [e1 _ t E, N, e, integral_const_mul, hs] at this
    --> this : E ≤ ((∫ (x : Cf), ψ x ^ 2)⁻¹ * ∫ (a : Cf), den (nuclearRepulsion nuclei - E) ψ a) + E * 1
    exact nonneg_of_mul_nonneg_right (by linarith) (inv_pos.2 p)
  obtain ⟨ε,e,k⟩ := H _ P δ d
  --> ε : ℝ;  e : ε > 0
  --> k : ∀ (ψ : Cf → ℝ), Ts ψ → Pauli 17 ψ → ∫ (x : Cf), ψ x ^ 2 = 1 → ∫ (x : Cf), den (nuclearRepulsion nuclei - E) ψ x ≤ ε → ε + ∫ (x : Cf), (∑ i, Vs ‖x i - RR 0‖) * ψ x ^ 2 ≤ U + δ
  obtain ⟨_,⟨ψ,h,rfl⟩,l⟩ := exists_lt_of_csInf_lt (ne.image S.energy) (lt_add_of_pos_right E e)
  --> ψ : (Fin 34 → Space) → ℝ;  h : ψ ∈ {ψ | S.IsState ψ};  l : S.energy ψ < E + ε
  have t : Ts ψ := ⟨h.1,h.2.1⟩
  have a := e1 ψ t E
  --> a : S.energy ψ = (∫ (x : Cf), den (nuclearRepulsion nuclei - E) ψ x) + E * ∫ (x : Cf), ψ x ^ 2
  rw [h.2.2.2] at a
  --> a : S.energy ψ = (∫ (x : Cf), den (nuclearRepulsion nuclei - E) ψ x) + E * 1
  linarith [k ψ t h.2.2.1 h.2.2.2 (by linarith), e2 ψ t, csInf_le ⟨E,b2⟩ ⟨ψ,h,rfl⟩]
def Pot (F : Space → Space) (w e : Space → ℝ) (η κ : ℝ) (y : Space) := e y - (w y - η) * At y - ∑ b, ZZ b * cv (y - RR b) (F y) - κ * Vs ‖y - RR 0‖
def OB (F n : Space → Space) (w e : Space → ℝ) (η κ : ℝ) (y : Space) (u : ℝ) (g : Space) :=
  ⟪g, fderiv ℝ F y g⟫ + (w y/2 - η/4) * ‖g‖^2 + u * ⟪g, n y⟫/2 + Pot F w e η κ y * u^2
theorem master {F n : Space → Space} {w m e : Space → ℝ} {η κ c0 U : ℝ} {K} {G : ℕ → Space → ℝ}
    (sF : Sm F) (kF : HasCompactSupport F) (z : ∀ b, F (RR b) = 0) (sm : Sm m) (cn : Continuous n) (d : ∀ y, HasFDerivAt m (innerSL ℝ (n y)) y)
    (km : HasCompactSupport fun y => m y - η) (kn : HasCompactSupport n) (cw : Continuous w) (pw : ∀ y, 0 ≤ w y) (kw : HasCompactSupport fun y => w y - η)
    (em : ∀ y, m y = tr3 (fderiv ℝ F y) + w y) (me : Measurable e) (be : ∃ B, ∀ y, |e y| ≤ B) (η0 : 0 ≤ η) (κ0 : 0 < κ) (U0 : 0 ≤ U)
    (cG : ∀ k, Continuous (G k)) (kG : ∀ k < K, HasCompactSupport (G k))
    (h1 : ∀ u g, T1 u g → Integrable (fun y => OB F n w e η κ y (u y) (g y)) → 0 ≤ (∫ y, OB F n w e η κ y (u y) (g y)) + (4*π)⁻¹ * ∑ k ∈ Finset.range K, (∫ y, G k y * u y)^2)
    (h2 : ∀ x : Cf, (∀ i j, i ≠ j → x i ≠ x j) → ∑ i, e (x i) ≤ c0 + ∑ i, ∑ j, (1/2 * cv (x i - x j) (F (x i) - F (x j)) + w (x i) * (1/‖x i - x j‖)))
    (h3 : c0 + 39304*η + (4*π)⁻¹ * ∑ k ∈ Finset.range K, 2 * ∫ y, G k y^2 ≤ κ * U) : 0 ≤ quantity ∧ quantity ≤ U := by
  refine reduce U0 fun c P δ δ0 => ?_
  --> c : ℝ;  P : IsPos c;  δ : ℝ;  δ0 : δ > 0
  --> ⊢ ∃ ε > 0, ∀ (ψ : Cf → ℝ), Ts ψ → Pauli 17 ψ → ∫ (x : Cf), ψ x ^ 2 = 1 → ∫ (x : Cf), den c ψ x ≤ ε → ε + ∫ (x : Cf), (∑ i, Vs ‖x i - RR 0‖) * ψ x ^ 2 ≤ U + δ
  have bd : ∀ f : Space → ℝ, Continuous f → HasCompactSupport (fun y => f y - η) → ∃ B, ∀ y, ‖f y‖ ≤ B := fun f c k => by
    --> P : IsPos c✝;  f : Space → ℝ;  c : Continuous f;  k : HasCompactSupport fun y => f y - η
    --> ⊢ ∃ B, ∀ (y : Space), ‖f y‖ ≤ B
    obtain ⟨B,h⟩ := k.exists_bound_of_continuous (by fun_prop)
    --> B : ℝ;  h : ∀ (x : Space), ‖f x - η‖ ≤ B
    exact ⟨B+‖η‖, fun y => by linarith [h y, norm_sub_norm_le (f y) η]⟩
  obtain ⟨_,bm⟩ := bd m sm.continuous km
  --> bm : ∀ (y : Space), ‖m y‖ ≤ w✝
  obtain ⟨_,bw⟩ := bd w cw kw
  --> bm : ∀ (y : Space), ‖m y‖ ≤ w✝¹;  bw : ∀ (y : Space), ‖w y‖ ≤ w✝
  obtain ⟨W,bW⟩ := kw.exists_bound_of_continuous (by fun_prop)
  --> W : ℝ;  bW : ∀ (x : Space), ‖w x - η‖ ≤ W
  obtain ⟨_,bn⟩ := kn.exists_bound_of_continuous cn
  --> bm : ∀ (y : Space), ‖m y‖ ≤ w✝²;  bw : ∀ (y : Space), ‖w y‖ ≤ w✝¹;  bn : ∀ (x : Space), ‖n x‖ ≤ w✝
  obtain ⟨Be,be⟩ := be
  --> Be : ℝ;  be : ∀ (y : Space), |e y| ≤ Be
  have cA := sF.continuous_fderiv (by simp)
  --> cA : Continuous (fderiv ℝ F)
  have cF := sF.continuous
  --> cF : Continuous F
  obtain ⟨L,hL⟩ := sF.lipschitzWith_of_hasCompactSupport kF (by simp)
  --> L : NNReal;  hL : LipschitzWith L F
  obtain ⟨C,C0,v1⟩ := va1 P sF kF z
  --> C : ℝ;  C0 : C > 0
  --> v1 : ∀ᶠ (t : ℝ) in 𝓝[>] 0, ∀ (ψ : Cf → ℝ), Ts ψ → Pauli 17 ψ → IG (fun x => den c ψ x + t * (fun ψ x => -∑ i, ⟪Gr ψ i x, (fderiv ℝ F (x i)) (Gr ψ i x)⟫ + dV F x * ψ x ^ 2 + (∑ i, tr3 (fderiv ℝ F (x i))) * den c ψ x) ψ x + C * t ^ 2 * Nn x (ψ x) fun x_1 => Gr ψ x_1 x) 0
  obtain ⟨D,D0,v2⟩ := va2 P sm cn d bm bn
  --> D : ℝ;  D0 : D > 0
  --> v2 : ∀ᶠ (t : ℝ) in 𝓝[>] 0, ∀ (ψ : Cf → ℝ), Ts ψ → Pauli 17 ψ → IG (fun x => den c ψ x + t * (fun ψ x => (-∑ i, m (x i)) * den c ψ x - ∑ i, ψ x * ⟪Gr ψ i x, n (x i)⟫ / 2) ψ x + D * t ^ 2 * Nn x (ψ x) fun x_1 => Gr ψ x_1 x) 0
  have ev : ∀ᶠ t in 𝓝[>] (0:ℝ), κ*t^2 + 2*t + (C+D)*t*(3*t^2+157217-3*c) < κ*δ :=
    Tendsto.eventually_lt_const (mul_pos κ0 δ0) ((Continuous.tendsto' (by fun_prop) _ _ (by simp)).mono_left nhdsWithin_le_nhds)
  obtain ⟨t, v1, v2, ev, (t0 : 0 < t)⟩ := (v1.and (v2.and (ev.and self_mem_nhdsWithin))).exists
  --> t : ℝ
  --> v1 : ∀ (ψ : Cf → ℝ), Ts ψ → Pauli 17 ψ → IG (fun x => den c ψ x + t * (fun ψ x => -∑ i, ⟪Gr ψ i x, (fderiv ℝ F (x i)) (Gr ψ i x)⟫ + dV F x * ψ x ^ 2 + (∑ i, tr3 (fderiv ℝ F (x i))) * den c ψ x) ψ x + C * t ^ 2 * Nn x (ψ x) fun x_1 => Gr ψ x_1 x) 0
  --> v2 : ∀ (ψ : Cf → ℝ), Ts ψ → Pauli 17 ψ → IG (fun x => den c ψ x + t * (fun ψ x => (-∑ i, m (x i)) * den c ψ x - ∑ i, ψ x * ⟪Gr ψ i x, n (x i)⟫ / 2) ψ x + D * t ^ 2 * Nn x (ψ x) fun x_1 => Gr ψ x_1 x) 0
  --> ev : κ * t ^ 2 + 2 * t + (C + D) * t * (3 * t ^ 2 + 157217 - 3 * c) < κ * δ;  t0 : 0 < t
  refine ⟨t^2, by positivity, fun ψ h pa N Q => ?_⟩
  --> ψ : Cf → ℝ;  h : Ts ψ;  pa : Pauli 17 ψ;  N : ∫ (x : Cf), ψ x ^ 2 = 1
  --> Q : ∫ (x : Cf), den c ψ x ≤ t ^ 2  ⊢ t ^ 2 + ∫ (x : Cf), (∑ i, Vs ‖x i - RR 0‖) * ψ x ^ 2 ≤ U + δ
  have cg := h.cg; have cψ := h.s.continuous
  --> cg : ∀ (i : Fin 34), Continuous (Gr ψ i);  cψ : Continuous ψ
  have pl := fun k (hk : k ∈ Finset.range K) => pauli h pa (cG k) (kG k (by simpa using hk))
  --> pl : ∀ k ∈ Finset.range K, (∀ (i : Fin 34), Integrable (fun x => G k (x i) * Am (G k) ψ i x * ψ x) volume) ∧ (∫ (x : Cf), ψ x ^ 2 = 1 → ∑ i, ∫ (x : Cf), G k (x i) * Am (G k) ψ i x * ψ x ≤ 2 * ∫ (y : Space), G k y ^ 2)
  have IO : ∀ i, Integrable fun x => OB F n w e η κ (x i) (ψ x) (Gr ψ i x) := fun i => by
    --> i : Fin 34  ⊢ Integrable (fun x => OB F n w e η κ (x i) (ψ x) (Gr ψ i x)) volume
    refine (h.ic (by fun_prop) (by intro x a b; simp [b])).fun_add (h.iv ?_)
    --> ⊢ LocallyIntegrable (fun x => Pot F w e η κ (x i)) volume
    refine (((liM (locallyIntegrable_const Be) (by fun_prop) fun x => be _).sub (liM (liC (liA i) W) (by unfold At; fun_prop) fun x => ?_)).sub (liS fun b => liC ?_ _)).sub (liC (liVs i) κ)
    --> x : Cf  ⊢ |(w (x i) - η) * At (x i)| ≤ W * At (x i)
    · rw [abs_mul, abs_of_nonneg (Atp _)]; /-> ⊢ |w (x i) - η| * At (x i) ≤ W * At (x i) -/ exact mul_le_mul_of_nonneg_right (bW _) (Atp _)
    --> b : Fin 11  ⊢ LocallyIntegrable (fun x => cv (x i - RR b) (F (x i))) volume
    · exact liM (liC (liP i (RR b)) L) (by unfold cv; fun_prop) fun x => cvb (by simpa [z] using hL.norm_sub_le (x i) (RR b))
  have ob : ∀ i, IG (fun x => OB F n w e η κ (x i) (ψ x) (Gr ψ i x)) (-(4*π)⁻¹ * ∑ k ∈ Finset.range K, ∫ x, G k (x i) * Am (G k) ψ i x * ψ x) := fun i => by
    --> i : Fin 34
    --> ⊢ IG (fun x => OB F n w e η κ (x i) (ψ x) (Gr ψ i x)) (-(4 * π)⁻¹ * ∑ k ∈ Finset.range K, ∫ (x : Cf), G k (x i) * Am (G k) ψ i x * ψ x)
    have J := (integrable_finset_sum _ fun k hk => (pl k hk).1 i).const_mul (4*π)⁻¹
    --> J : Integrable (fun x => (4 * π)⁻¹ * ∑ i_1 ∈ Finset.range K, G i_1 (x i) * Am (G i_1) ψ i x * ψ x) volume
    have := slic i ((IO i).fun_add J) fun x I => by
      --> x : Fin 34 → Space
      --> I : Integrable (fun y => OB F n w e η κ (update x i y i) (ψ (update x i y)) (Gr ψ i (update x i y)) + (4 * π)⁻¹ * ∑ i_1 ∈ Finset.range K, G i_1 (update x i y i) * Am (G i_1) ψ i (update x i y) * ψ (update x i y)) volume
      --> ⊢ 0 ≤ ∫ (y : Space), OB F n w e η κ (update x i y i) (ψ (update x i y)) (Gr ψ i (update x i y)) + (4 * π)⁻¹ * ∑ i_1 ∈ Finset.range K, G i_1 (update x i y i) * Am (G i_1) ψ i (update x i y) * ψ (update x i y)
      simp only [update_self, Am_up] at I ⊢
      --> I : Integrable (fun y => OB F n w e η κ y (ψ (update x i y)) (Gr ψ i (update x i y)) + (4 * π)⁻¹ * ∑ x_1 ∈ Finset.range K, G x_1 y * Am (G x_1) ψ i x * ψ (update x i y)) volume
      --> ⊢ 0 ≤ ∫ (y : Space), OB F n w e η κ y (ψ (update x i y)) (Gr ψ i (update x i y)) + (4 * π)⁻¹ * ∑ x_1 ∈ Finset.range K, G x_1 y * Am (G x_1) ψ i x * ψ (update x i y)
      have j : ∀ k ∈ Finset.range K, Integrable fun y => G k y * Am (G k) ψ i x * ψ (update x i y) := fun k _ => Continuous.integrable_of_hasCompactSupport (by fun_prop) (h.t1 i x).su.mul_left
      have J := (integrable_finset_sum _ j).const_mul (4*π)⁻¹
      --> J : Integrable (fun x_1 => (4 * π)⁻¹ * ∑ i_1 ∈ Finset.range K, G i_1 x_1 * Am (G i_1) ψ i x * ψ (update x i x_1)) volume
      replace I := (integrable_add_iff_integrable_left' J).1 I
      --> I : Integrable (fun x_1 => OB F n w e η κ x_1 (ψ (update x i x_1)) (Gr ψ i (update x i x_1))) volume
      rw [integral_add I J, integral_const_mul, integral_finset_sum _ j]
      --> ⊢ 0 ≤ ∫ (a : Space), OB F n w e η κ a (ψ (update x i a)) (Gr ψ i (update x i a)) ∂volume + (4 * π)⁻¹ * ∑ i_1 ∈ Finset.range K, ∫ (a : Space), G i_1 a * Am (G i_1) ψ i x * ψ (update x i a) ∂volume
      have e : ∀ k y a, G k y * Am (G k) ψ i x * a = G k y * a * Am (G k) ψ i x := fun _ _ _ => by ring
      --> ⊢ 0 ≤ ∫ (a : Space), OB F n w e✝ η κ a (ψ (update x i a)) (Gr ψ i (update x i a)) ∂volume + …
      simp only [e, integral_mul_const]
      --> ⊢ 0 ≤ … + (4 * π)⁻¹ * ∑ x_1 ∈ Finset.range K, (∫ (a : Space), G x_1 a * ψ (update x i a) ∂volume) * Am (G x_1) ψ i x
      simpa only [sq, Am] using h1 _ _ (h.t1 i x) I
    --> this : 0 ≤ ∫ (x : Cf), OB F n w e η κ (x i) (ψ x) (Gr ψ i x) + (4 * π)⁻¹ * ∑ i_1 ∈ Finset.range K, G i_1 (x i) * Am (G i_1) ψ i x * ψ x
    rw [integral_add (IO i) J, integral_const_mul, integral_finset_sum _ fun k hk => (pl k hk).1 i] at this
    --> this : 0 ≤ ∫ (a : Cf), OB F n w e η κ (a i) (ψ a) (Gr ψ i a) ∂volume + (4 * π)⁻¹ * ∑ i_1 ∈ Finset.range K, ∫ (a : Cf), G i_1 (a i) * Am (G i_1) ψ i a * ψ a ∂volume
    exact ⟨IO i, by linarith⟩
  have hy := IG.sum .univ fun i _ => h.hyd i
  --> hy : IG (fun x => ∑ i, (‖Gr ψ i x‖ ^ 2 / 4 + (1156 - At (x i)) * ψ x ^ 2)) (∑ i, 0)
  have s : 0 ≤ (C+D)*t^2 := by positivity
  have a := (((IG.sum .univ fun i _ => ob i).add (IG.sum .univ fun i _ => removal P h pa i cw pw bw)).add (hy.mul η0)).add ((IG.of h.i2 (-c0-39304*η)).add (IG.of (h.iv (liS liVs)) κ))
  have b := ((((a.mul t0.le).add ((v1 ψ h pa).add (v2 ψ h pa))).add (IG.of (h.id c) (-2))).add ((((hy.mul zero_le_four).add (IG.of (h.id c) (-3))).add (IG.of h.i2 (3*c-157217))).mul s)).fin ?_
  --> b : (t * ((∑ i, -(4 * π)⁻¹ * ∑ k ∈ Finset.range K, ∫ (x : Cf), G k (x i) * Am (G k) ψ i x * ψ x) + ∑ i, 0 + η * ∑ i, 0 + (((-c0 - 39304 * η) * ∫ (x : Cf), ψ x ^ 2) + κ * ∫ (x : Cf), (∑ i, Vs ‖x i - RR 0‖) * ψ x ^ 2)) + (0 + 0) + -2 * ∫ (x : Cf), den c ψ x) + (C + D) * t ^ 2 * ((4 * ∑ i, 0 + -3 * ∫ (x : Cf), den c ψ x) + (3 * c - 157217) * ∫ (x : Cf), ψ x ^ 2) ≤ 0
  · simp only [Finset.sum_const_zero, N, ← Finset.mul_sum] at b
    --> b : (t * ((-(4 * π)⁻¹ * ∑ i, …) + 0 + η * 0 + ((-c0 - 39304 * η) * 1 + …)) + (0 + 0) + -2 * ∫ (x : Cf), den c ψ x) + (C + D) * t ^ 2 * ((4 * 0 + -3 * ∫ (x : Cf), den c ψ x) + (3 * c - 157217) * 1) ≤ 0
    rw [Finset.sum_comm] at b
    --> b : (t * ((-(4 * π)⁻¹ * ∑ y ∈ Finset.range K, ∑ x, ∫ (x_1 : Cf), G y (x_1 x) * Am (G y) ψ x x_1 * ψ x_1) + 0 + η * 0 + …) + (0 + 0) + -2 * ∫ (x : Cf), den c ψ x) + … ≤ 0
    have p := mul_le_mul_of_nonneg_left (Finset.sum_le_sum fun k hk => (pl k hk).2 N) (show 0 ≤ t * (4*π)⁻¹ by positivity)
    --> p : t * (4 * π)⁻¹ * ∑ i ∈ Finset.range K, ∑ i_1, ∫ (x : Cf), G i (x i_1) * Am (G i) ψ i_1 x * ψ x ≤ t * (4 * π)⁻¹ * ∑ i ∈ Finset.range K, 2 * ∫ (y : Space), G i y ^ 2
    refine le_of_mul_le_mul_left ?_ (mul_pos t0 κ0)
    --> ⊢ t * κ * (t ^ 2 + ∫ (x : Cf), (∑ i, Vs ‖x i - RR 0‖) * ψ x ^ 2) ≤ t * κ * (U + δ)
    linarith only [b, p, Q, mul_le_mul_of_nonneg_left Q s, mul_le_mul_of_nonneg_left h3 t0.le, mul_le_mul_of_nonneg_left ev.le t0.le]
  filter_upwards [aeE] with x hx
  --> x : Cf;  hx : ∀ (i j : Fin 34), i ≠ j → x i ≠ x j  ⊢ (long)
  have e1 : ∀ i, OB F n w e η κ (x i) (ψ x) (Gr ψ i x) + w (x i) * (den c ψ x - own ψ i x) + η * (‖Gr ψ i x‖^2/4 + (1156 - At (x i)) * ψ x^2) =
      ⟪Gr ψ i x, fderiv ℝ F (x i) (Gr ψ i x)⟫ + ψ x * ⟪Gr ψ i x, n (x i)⟫/2 + (m (x i) - tr3 (fderiv ℝ F (x i))) * den c ψ x + (1156*η + e (x i) - w (x i) * ∑ j, 1/‖x i - x j‖ - ∑ b, ZZ b * cv (x i - RR b) (F (x i)) - κ * Vs ‖x i - RR 0‖) * ψ x^2 := fun i => by
    --> i : Fin 34
    --> ⊢ OB F n w e η κ (x i) (ψ x) (Gr ψ i x) + w (x i) * (den c ψ x - own ψ i x) + η * (‖Gr ψ i x‖ ^ 2 / 4 + (1156 - At (x i)) * ψ x ^ 2) = ⟪Gr ψ i x, (fderiv ℝ F (x i)) (Gr ψ i x)⟫ + ψ x * ⟪Gr ψ i x, n (x i)⟫ / 2 + (m (x i) - tr3 (fderiv ℝ F (x i))) * den c ψ x + (1156 * η + e (x i) - w (x i) * ∑ j, 1 / ‖x i - x j‖ - ∑ b, ZZ b * cv (x i - RR b) (F (x i)) - κ * Vs ‖x i - RR 0‖) * ψ x ^ 2
    simp only [OB, Pot, own, em]; ring
  replace e1 := congrArg (t * ·) (Finset.sum_congr (s₁ := .univ) rfl fun i _ => e1 i)
  --> e1 : t * ∑ i, (… + …) = t * ∑ i, (… + …)  ⊢ (long)
  have e2 : Nn x (ψ x) (Gr ψ · x) + 4 * ∑ i, (‖Gr ψ i x‖^2/4 + (1156 - At (x i)) * ψ x^2) ≤ 3 * den c ψ x + (157217-3*c) * ψ x^2 := by
    simp [Nn, den, Vt, Finset.sum_add_distrib, ← Finset.sum_mul, ← Finset.sum_div]
    --> ⊢ (∑ i, ‖Gr ψ i x‖ ^ 2) / 2 + (Ee x + ∑ i, At (x i) + 1) * ψ x ^ 2 + 4 * ((∑ i, ‖Gr ψ i x‖ ^ 2) / 4 + (34 * 1156 - ∑ i, At (x i)) * ψ x ^ 2) ≤ 3 * ((∑ i, ‖Gr ψ i x‖ ^ 2) / 2 + (Ee x - ∑ i, At (x i) + c) * ψ x ^ 2) + (157217 - 3 * c) * ψ x ^ 2
    linarith only [mul_nonneg (Eep x) (sq_nonneg (ψ x))]
  replace e2 := mul_le_mul_of_nonneg_left e2 s
  --> e2 : (C + D) * t ^ 2 * ((Nn x (ψ x) fun x_1 => Gr ψ x_1 x) + …) ≤ (C + D) * t ^ 2 * (3 * den c ψ x + (157217 - 3 * c) * ψ x ^ 2)
  --> ⊢ (long)
  have e3 := mul_le_mul_of_nonneg_left (h2 x hx) (show 0 ≤ t * ψ x^2 by positivity)
  --> e3 : t * ψ x ^ 2 * ∑ i, e (x i) ≤ t * ψ x ^ 2 * (c0 + ∑ i, ∑ j, (1 / 2 * cv (x i - x j) (F (x i) - F (x j)) + w (x i) * (1 / ‖x i - x j‖)))
  --> ⊢ (long)
  simp only [dV, Finset.sum_add_distrib, Finset.sum_sub_distrib, ← Finset.sum_mul, ← Finset.mul_sum] at e1 e2 e3 ⊢
  --> e2 : (C + D) * t ^ 2 * ((Nn x (ψ x) fun x_1 => Gr ψ x_1 x) + 4 * (∑ x_1, ‖Gr ψ x_1 x‖ ^ 2 / 4 + (∑ x, 1156 - ∑ x_1, At (x x_1)) * ψ x ^ 2)) ≤ …
  --> e3 : t * ψ x ^ 2 * ∑ i, e (x i) ≤ t * ψ x ^ 2 * (c0 + (1 / 2 * ∑ i, ∑ i_1, cv (x i - x i_1) (F (x i) - F (x i_1)) + ∑ x_1, w (x x_1) * ∑ i, 1 / ‖x x_1 - x i‖))
  --> ⊢ (long)
  simp only [Finset.sum_const, Finset.card_univ, Fintype.card_fin, nsmul_eq_mul, Nat.cast_ofNat] at e1 e2 ⊢
  --> e2 : (C + D) * t ^ 2 * ((Nn x (ψ x) fun x_1 => Gr ψ x_1 x) + 4 * (∑ x_1, ‖Gr ψ x_1 x‖ ^ 2 / 4 + (34 * 1156 - ∑ x_1, At (x x_1)) * ψ x ^ 2)) ≤ …
  --> ⊢ (long)
  linarith only [e1,e2,e3]
end

end
section
open MeasureTheory Set Real Filter Topology Function
open scoped RealInnerProductSpace
set_option maxHeartbeats 1000000
noncomputable section
structure In (x m r : ℝ) : Prop where
  h : |x-m| ≤ r
section
variable {x y m r n s : ℝ}
lemma In.lo (h : In x m r) : m-r ≤ x := by linarith [(abs_le.1 h.h).1]
lemma In.hi (h : In x m r) : x ≤ m+r := by linarith [(abs_le.1 h.h).2]
lemma In.ab (h : In x m r) : |x| ≤ |m|+r := by linarith [h.h, abs_sub_abs_le_abs_sub x m]
lemma In.c (x) : In x x 0 := ⟨by simp⟩
lemma In.add (h : In x m r) (k : In y n s) : In (x+y) (m+n) (r+s) := ⟨abs_le.2 ⟨by linarith [h.lo,k.lo], by linarith [h.hi,k.hi]⟩⟩
lemma In.sub (h : In x m r) (k : In y n s) : In (x-y) (m-n) (r+s) := ⟨abs_le.2 ⟨by linarith [h.lo,k.hi], by linarith [h.hi,k.lo]⟩⟩
lemma In.mul (h : In x m r) (k : In y n s) : In (x*y) (m*n) ((|m|+r)*s+r*|n|) := ⟨by
  --> ⊢ |x * y - m * n| ≤ (|m| + r) * s + r * |n|
  have := (abs_nonneg _).trans h.h
  --> this : 0 ≤ r
  rw [show x*y-m*n = x*(y-n)+(x-m)*n by ring]
  --> ⊢ |x * (y - n) + (x - m) * n| ≤ (|m| + r) * s + r * |n|
  grw [abs_add_le, abs_mul, abs_mul, h.ab, h.h, k.h]⟩
abbrev Hu (x a b : ℝ) := In x ((a+b)/2) (|a-b|/2)
lemma In.hull (h : x ∈ Icc m n) : Hu x m n := ⟨abs_le.2 ⟨by linarith [h.1, neg_abs_le (m-n)], by linarith [h.2, neg_abs_le (m-n)]⟩⟩
lemma In.cvx (h : x ∈ Icc 0 1) (m n : ℝ) : Hu (m + (n-m)*x) m n := ⟨by
  --> ⊢ |m + (n - m) * x - (m + n) / 2| ≤ |m - n| / 2
  rw [abs_le]; /-> ⊢ -(|m - n| / 2) ≤ m + (n - m) * x - (m + n) / 2 ∧ m + (n - m) * x - (m + n) / 2 ≤ |m - n| / 2 -/ rcases abs_cases (m-n) with k | k <;> rw [k.1] <;> constructor <;> nlinarith [h.1,h.2,k.2]⟩
lemma In.sin (h : In x m r) : In (sin x) (sin m) r := ⟨(abs_sin_sub_sin_le _ _).trans h.h⟩
lemma In.cos (h : In x m r) : In (cos x) (cos m) r := ⟨(abs_cos_sub_cos_le _ _).trans h.h⟩
lemma In.sin' (h : In x m r) : In (Real.sin x) (Real.sin m) (r*(|Real.cos m|+r)) := ⟨by
  --> ⊢ |Real.sin x - Real.sin m| ≤ r * (|Real.cos m| + r)
  have k : In ((x+m)/2) m r := ⟨abs_le.2 ⟨by linarith [h.lo,h.hi], by linarith [h.lo,h.hi]⟩⟩
  have := (abs_nonneg _).trans h.h
  --> this : 0 ≤ r
  grw [sin_sub_sin, abs_mul, abs_mul, k.cos.ab, abs_sin_le_abs, abs_div, h.h, abs_two]; /-> ⊢ 2 * (r / 2) * (|Real.cos m| + r) ≤ r * (|Real.cos m| + r) -/ linarith⟩
lemma In.isq (h : In x m r) (p : 0 < m-r) : Hu (1/√x) (1/√(m+r)) (1/√(m-r)) := by
  have := p.trans_le h.lo
  --> this : 0 < x
  exact .hull ⟨by gcongr; exact h.hi, by gcongr; /-> ⊢ m - r ≤ x -/ exact h.lo⟩
end
lemma cover (t : ℕ → ℝ) (n) {x} (a : t 0 ≤ x) (b : x ≤ t (n+1)) : ∃ i < n+1, x ∈ Icc (t i) (t (i+1)) := by
  induction n with
  | zero => exact ⟨0, by simp, a, b⟩
  | succ n ih =>
    rcases le_total x (t (n+1)) with h | h
    · obtain ⟨i,p,q⟩ := ih h; exact ⟨i, by omega, q⟩
    · exact ⟨n+1, by omega, h, b⟩
lemma mon {t : ℕ → ℝ} {n} (h : ∀ i < n, t i < t (i+1)) {i j} (a : i ≤ j) (b : j ≤ n) : t i ≤ t j := by
  induction j, a using Nat.le_induction with
  | base => rfl
  | succ j _ ih => exact (ih (by omega)).trans (h j b).le
structure Enc (t : ℕ → ℝ) (n : ℕ) (f : ℝ → ℝ) (m r : ℕ → ℝ) : Prop where
  s : Sm f
  z : ∀ x, t n ≤ x → f x = 0
  e : ∀ i < n, ∀ x ∈ Icc (t i) (t (i+1)), In (f x) (m i) (r i)
lemma interp' {t : ℕ → ℝ} {n} (h : ∀ i < n, t i < t (i+1)) (y : ℕ → ℝ) : ∃ f : ℝ → ℝ, Sm f ∧ (∀ x, t n ≤ x → f x = y n) ∧ ∀ i < n, ∀ x ∈ Icc (t i) (t (i+1)), Hu (f x) (y i) (y (i+1)) := by
  induction n with
  --> h : ∀ i < 0, t i < t (i + 1)  ⊢ ∃ f, Sm f ∧ (∀ (x : ℝ), t 0 ≤ x → f x = y 0) ∧ ∀ i < 0, …
  | zero => exact ⟨fun _ => y 0, contDiff_const, by simp, by simp⟩
  | succ n ih =>
    --> ih : (∀ i < n, t i < t (i + 1)) → ∃ f, Sm f ∧ (∀ (x : ℝ), t n ≤ x → f x = y n) ∧ ∀ i < n, ∀ x ∈ Icc (t i) (t (i + 1)), Hu (f x) (y i) (y (i + 1))
    --> h : ∀ i < n + 1, t i < t (i + 1)
    --> ⊢ ∃ f, Sm f ∧ (∀ (x : ℝ), t (n + 1) ≤ x → f x = y (n + 1)) ∧ ∀ i < n + 1, …
    obtain ⟨f,s,z,e⟩ := ih fun i k => h i (by omega)
    --> f : ℝ → ℝ;  s : Sm f;  z : ∀ (x : ℝ), t n ≤ x → f x = y n
    --> e : ∀ i < n, ∀ x ∈ Icc (t i) (t (i + 1)), Hu (f x) (y i) (y (i + 1))
    have p := sub_pos.2 (h n (by omega))
    --> p : 0 < t (n + 1) - t n
    refine ⟨fun x => f x + (y (n+1) - y n) * smoothTransition ((x - t n)/(t (n+1) - t n)), s.add (contDiff_const.mul (smoothTransition.contDiff.comp (by fun_prop))), fun x k => ?_, fun i k x hx => ?_⟩ <;> beta_reduce
    --> x : ℝ;  k : t (n + 1) ≤ x
    --> ⊢ f x + (y (n + 1) - y n) * ((x - t n) / (t (n + 1) - t n)).smoothTransition = y (n + 1)
    · rw [z x (by linarith), smoothTransition.one_of_one_le ((one_le_div p).2 (by linarith))]; /-> ⊢ y n + (y (n + 1) - y n) * 1 = y (n + 1) -/ ring
    --> i : ℕ;  k : i < n + 1;  x : ℝ;  hx : x ∈ Icc (t i) (t (i + 1))
    --> ⊢ Hu (f x + (y (n + 1) - y n) * ((x - t n) / (t (n + 1) - t n)).smoothTransition) (y i) (y (i + 1))
    rcases Nat.lt_succ_iff_lt_or_eq.1 k with k | rfl
    --> k : i < n
    · rw [smoothTransition.zero_of_nonpos (div_nonpos_of_nonpos_of_nonneg (sub_nonpos.2 (hx.2.trans (mon h k (by omega)))) p.le), mul_zero, add_zero]; /-> ⊢ Hu (f x) (y i) (y (i + 1)) -/ exact e i k x hx
    --> ih : (∀ i_1 < i, t i_1 < t (i_1 + 1)) → ∃ f, Sm f ∧ (∀ (x : ℝ), t i ≤ x → f x = y i) ∧ ∀ i_1 < i, ∀ x ∈ Icc (t i_1) (t (i_1 + 1)), Hu (f x) (y i_1) (y (i_1 + 1))
    --> h : ∀ i_1 < i + 1, t i_1 < t (i_1 + 1);  z : ∀ (x : ℝ), t i ≤ x → f x = y i
    --> e : ∀ i_1 < i, ∀ x ∈ Icc (t i_1) (t (i_1 + 1)), Hu (f x) (y i_1) (y (i_1 + 1))
    --> p : 0 < t (i + 1) - t i;  k : i < i + 1
    --> ⊢ Hu (f x + (y (i + 1) - y i) * ((x - t i) / (t (i + 1) - t i)).smoothTransition) (y i) (y (i + 1))
    · rw [z x hx.1]; /-> ⊢ Hu (y i + (y (i + 1) - y i) * ((x - t i) / (t (i + 1) - t i)).smoothTransition) (y i) (y (i + 1)) -/ exact In.cvx ⟨smoothTransition.nonneg _, smoothTransition.le_one _⟩ _ _
lemma interp {t : ℕ → ℝ} {n} (h : ∀ i < n, t i < t (i+1)) (y : ℕ → ℝ) (z : y n = 0) : ∃ f, Enc t n f (fun i => (y i + y (i+1))/2) (fun i => |y i - y (i+1)|/2) := by
  obtain ⟨f,a,b,c⟩ := interp' h y
  --> f : ℝ → ℝ;  a : Sm f;  b : ∀ (x : ℝ), t n ≤ x → f x = y n
  --> c : ∀ i < n, ∀ x ∈ Icc (t i) (t (i + 1)), Hu (f x) (y i) (y (i + 1))
  exact ⟨f,a,z ▸ b,c⟩
lemma Enc.int {t n f m r} (E : Enc t n f m r) (h : ∀ i < n, t i < t (i+1)) (M R : ℕ → ℝ)
    (hM : ∀ k, M k = if k = 0 then 0 else M (k-1) - (t (n-k+1) - t (n-k)) * m (n-k)) (hR : ∀ k, R k = if k = 0 then 0 else R (k-1) + (t (n-k+1) - t (n-k)) * r (n-k)) :
    ∃ g, (∀ x, HasDerivAt g (f x) x) ∧ Enc t n g (fun i => M (n-(i+1)) - (t (i+1) - t i) * m i/2) (fun i => R (n-(i+1)) + (t (i+1) - t i) * (r i + |m i|/2)) := by
  let g := fun x => ∫ y in t n..x, f y
  have d : ∀ x, HasDerivAt g (f x) x := fun x => (E.s.continuous.integral_hasStrictDerivAt _ x).hasDerivAt
  have st : ∀ i < n, ∀ x ∈ Icc (t i) (t (i+1)), In (g x - g (t (i+1))) (-(t (i+1) - x) * m i) (r i * (t (i+1) - x)) := fun i k x hx => ⟨by
    --> i : ℕ;  k : i < n;  x : ℝ;  hx : x ∈ Icc (t i) (t (i + 1))
    --> ⊢ |g x - g (t (i + 1)) - -(t (i + 1) - x) * m i| ≤ r i * (t (i + 1) - x)
    have := (convex_Icc (t i) (t (i+1))).norm_image_sub_le_of_norm_hasDerivWithin_le (C := r i) (fun x _ => ((d x).fun_sub (hasDerivAt_mul_const (m i))).hasDerivWithinAt) (fun x hx => (E.e i k x hx).h) hx (right_mem_Icc.2 (h i k).le)
    --> this : ‖g (t (i + 1)) - t (i + 1) * m i - (g x - x * m i)‖ ≤ r i * ‖t (i + 1) - x‖
    rw [norm_of_nonneg (sub_nonneg.2 hx.2), norm_sub_rev, norm_eq_abs] at this
    --> this : |g x - x * m i - (g (t (i + 1)) - t (i + 1) * m i)| ≤ r i * (t (i + 1) - x)
    refine le_trans (le_of_eq ?_) this; congr 1; /-> ⊢ g x - g (t (i + 1)) - -(t (i + 1) - x) * m i = g x - x * m i - (g (t (i + 1)) - t (i + 1) * m i) -/ ring⟩
  have nd : ∀ k ≤ n, In (g (t (n-k))) (M k) (R k) := by
    intro k
    --> k : ℕ  ⊢ k ≤ n → In (g (t (n - k))) (M k) (R k)
    induction k with
    --> ⊢ 0 ≤ n → In (g (t (n - 0))) (M 0) (R 0)
    | zero => intro _; rw [hM, hR]; /-> a✝ : 0 ≤ n  ⊢ In (g (t (n - 0))) (if 0 = 0 then 0 else M (0 - 1) - (t (n - 0 + 1) - t (n - 0)) * m (n - 0)) (if 0 = 0 then 0 else R (0 - 1) + (t (n - 0 + 1) - t (n - 0)) * r (n - 0)) -/ simpa [g] using In.c 0
    | succ k ih =>
      --> ih : k ≤ n → In (g (t (n - k))) (M k) (R k)
      --> ⊢ k + 1 ≤ n → In (g (t (n - (k + 1)))) (M (k + 1)) (R (k + 1))
      intro l
      --> l : k + 1 ≤ n
      have := (ih (by omega)).add (st (n-(k+1)) (by omega) _ (left_mem_Icc.2 (h _ (by omega)).le))
      --> this : In (g (t (n - k)) + (g (t (n - (k + 1))) - g (t (n - (k + 1) + 1)))) (M k + -(t (n - (k + 1) + 1) - t (n - (k + 1))) * m (n - (k + 1))) (R k + r (n - (k + 1)) * (t (n - (k + 1) + 1) - t (n - (k + 1))))
      rw [hM, hR]
      --> ⊢ In (g (t (n - (k + 1)))) (if k + 1 = 0 then 0 else M (k + 1 - 1) - (t (n - (k + 1) + 1) - t (n - (k + 1))) * m (n - (k + 1))) (if k + 1 = 0 then 0 else R (k + 1 - 1) + (t (n - (k + 1) + 1) - t (n - (k + 1))) * r (n - (k + 1)))
      rw [show n-(k+1)+1 = n-k by omega] at this ⊢
      --> this : In (g (t (n - k)) + (g (t (n - (k + 1))) - g (t (n - k)))) (M k + -(t (n - k) - t (n - (k + 1))) * m (n - (k + 1))) (R k + r (n - (k + 1)) * (t (n - k) - t (n - (k + 1))))
      --> ⊢ In (g (t (n - (k + 1)))) (if k + 1 = 0 then 0 else M (k + 1 - 1) - (t (n - k) - t (n - (k + 1))) * m (n - (k + 1))) (if k + 1 = 0 then 0 else R (k + 1 - 1) + (t (n - k) - t (n - (k + 1))) * r (n - (k + 1)))
      convert this using 1 <;> simp <;> ring
  refine ⟨g,d,contDiff_infty_iff_deriv.2 ⟨fun x => (d x).differentiableAt, by rw [deriv_eq d]; exact E.s⟩, fun x k => ?_, fun i k x hx => ?_⟩
  --> x : ℝ;  k : t n ≤ x  ⊢ g x = 0
  · exact (intervalIntegral.integral_congr (g := fun _ => 0) fun y hy => E.z y (by rw [uIcc_of_le k] at hy; exact hy.1)).trans (by simp)
  --> i : ℕ;  k : i < n;  x : ℝ;  hx : x ∈ Icc (t i) (t (i + 1))
  --> ⊢ In (g x) (M (n - (i + 1)) - (t (i + 1) - t i) * m i / 2) (R (n - (i + 1)) + …)
  have a := nd (n-(i+1)) (by omega)
  --> a : In (g (t (n - (n - (i + 1))))) (M (n - (i + 1))) (R (n - (i + 1)))
  rw [show n-(n-(i+1)) = i+1 by omega] at a
  --> a : In (g (t (i + 1))) (M (n - (i + 1))) (R (n - (i + 1)))
  have b := (a.add (st i k x hx)).add ((In.hull hx).mul (In.c (m i)))
  --> b : In (g (t (i + 1)) + (g x - g (t (i + 1))) + x * m i) (M (n - (i + 1)) + -(t (i + 1) - x) * m i + (t i + t (i + 1)) / 2 * m i) (R (n - (i + 1)) + r i * (t (i + 1) - x) + ((|(t i + t (i + 1)) / 2| + |t i - t (i + 1)| / 2) * 0 + |t i - t (i + 1)| / 2 * |m i|))
  rw [abs_of_neg (sub_neg.2 (h i k))] at b
  --> b : In … … (… + ((|(t i + t (i + 1)) / 2| + -(t i - t (i + 1)) / 2) * 0 + -(t i - t (i + 1)) / 2 * |m i|))
  have c := mul_nonneg ((abs_nonneg _).trans (E.e i k x hx).h) (sub_nonneg.2 hx.1)
  --> c : 0 ≤ r i * (x - t i)
  exact ⟨abs_le.2 ⟨by linarith [b.lo], by linarith [b.hi]⟩⟩
lemma ipsd {n} {X M R : ℕ → ℕ → ℝ} {s : ℕ → ℝ} (p : ∀ a < n, 0 < s a) (h : ∀ a b, In (X a b) (M a b) (R a b))
    (k : ∀ x : ℕ → ℝ, 0 ≤ ∑ a ∈ Finset.range n, ∑ b ∈ Finset.range n, x a * (M a b - if a = b then (∑ c ∈ Finset.range n, (R a c + R c a) * s c)/(2*s a) else 0) * x b) (x : ℕ → ℝ) :
    0 ≤ ∑ a ∈ Finset.range n, ∑ b ∈ Finset.range n, x a * X a b * x b := by
  refine (k x).trans ?_
  --> ⊢ ∑ a ∈ Finset.range n, ∑ b ∈ Finset.range n, x a * (M a b - if a = b then (∑ c ∈ Finset.range n, (R a c + R c a) * s c) / (2 * s a) else 0) * x b ≤ …
  let f := fun a b => R a b * (x a^2 * s b/(2*s a))
  let g := fun a b => R a b * (x b^2 * s a/(2*s b))
  calc _ = ∑ a ∈ Finset.range n, (∑ b ∈ Finset.range n, x a * M a b * x b - ∑ b ∈ Finset.range n, (f a b + g b a)) := Finset.sum_congr rfl fun a ha => by
        --> a : ℕ;  ha : a ∈ Finset.range n
        --> ⊢ … = ∑ b ∈ Finset.range n, x a * M a b * x b - ∑ b ∈ Finset.range n, (f a b + g b a)
        simp only [mul_sub, sub_mul, Finset.sum_sub_distrib, mul_ite, ite_mul, mul_zero, zero_mul, Finset.sum_ite_eq, ha, if_true]
        --> ⊢ ∑ x_1 ∈ Finset.range n, x a * M a x_1 * x x_1 - x a * (… / (2 * s a)) * x a = …
        rw [Finset.sum_div, Finset.mul_sum, Finset.sum_mul]; congr 2; ext b; simp only [f,g]; /-> b : ℕ  ⊢ x a * ((R a b + R b a) * s b / (2 * s a)) * x a = R a b * (x a ^ 2 * s b / (2 * s a)) + R b a * (x a ^ 2 * s b / (2 * s a)) -/ ring
    _ = ∑ a ∈ Finset.range n, ∑ b ∈ Finset.range n, (x a * M a b * x b - (f a b + g a b)) := by
        simp only [Finset.sum_sub_distrib, Finset.sum_add_distrib]; /-> ⊢ ∑ x_1 ∈ Finset.range n, ∑ b ∈ Finset.range n, x x_1 * M x_1 b * x b - (∑ x ∈ Finset.range n, ∑ x_1 ∈ Finset.range n, f x x_1 + ∑ x ∈ Finset.range n, ∑ x_1 ∈ Finset.range n, g x_1 x) = ∑ x_1 ∈ Finset.range n, ∑ x_2 ∈ Finset.range n, x x_1 * M x_1 x_2 * x x_2 - (∑ x ∈ Finset.range n, ∑ x_1 ∈ Finset.range n, f x x_1 + ∑ x ∈ Finset.range n, ∑ x_1 ∈ Finset.range n, g x x_1) -/ rw [Finset.sum_comm (f := g)]
    _ ≤ _ := Finset.sum_le_sum fun a ha => Finset.sum_le_sum fun b hb => by
        --> a : ℕ;  ha : a ∈ Finset.range n;  b : ℕ;  hb : b ∈ Finset.range n
        --> ⊢ x a * M a b * x b - (f a b + g a b) ≤ x a * X a b * x b
        have pa := p a (by simpa using ha); have pb := p b (by simpa using hb)
        --> pa : 0 < s a;  pb : 0 < s b
        have u := sub_nonneg.2 (h a b).lo; have v := sub_nonneg.2 (h a b).hi
        --> u : 0 ≤ X a b - (M a b - R a b);  v : 0 ≤ M a b + R a b - X a b
        have := div_nonneg (add_nonneg (mul_nonneg u (sq_nonneg (x a*s b+x b*s a))) (mul_nonneg v (sq_nonneg (x a*s b-x b*s a)))) (show 0 ≤ 4*s a*s b by positivity)
        --> this : 0 ≤ ((X a b - (M a b - R a b)) * (x a * s b + x b * s a) ^ 2 + (M a b + R a b - X a b) * (x a * s b - x b * s a) ^ 2) / (4 * s a * s b)
        refine sub_nonneg.1 (this.trans_eq ?_); simp only [f,g]; field_simp; /-> ⊢ ((X a b - (M a b - R a b)) * (x a * s b + x b * s a) ^ 2 + (M a b + R a b - X a b) * (x a * s b - x b * s a) ^ 2) * 2 = 4 * (X a b * x a * s b * x b * s a * 2 - (M a b * x a * s b * x b * s a * 2 - R a b * (x a ^ 2 * s b ^ 2 + x b ^ 2 * s a ^ 2))) -/ ring
def mat (K : ℕ) (A B C : ℝ) (D E : ℕ → ℝ) (M : ℕ → ℕ → ℝ) (a b : ℕ) : ℝ :=
  if a < K then (if b < K then M a b else if b = K then E a else D a) else if b < K then 0 else if a = K then (if b = K then C else B) else if b = K then 0 else A
lemma matq {K A B C D E M} (h : ∀ x : ℕ → ℝ, 0 ≤ ∑ a ∈ Finset.range (K+2), ∑ b ∈ Finset.range (K+2), x a * mat K A B C D E M a b * x b) (u v : ℝ) (I : ℕ → ℝ) :
    0 ≤ A*v^2 + B*u*v + C*u^2 + ∑ a ∈ Finset.range K, (∑ b ∈ Finset.range K, I a * M a b * I b + I a * E a * u + I a * D a * v) := by
  have := h fun a => if a < K then I a else if a = K then u else v
  --> this : 0 ≤ ∑ a ∈ Finset.range (K + 2), ∑ b ∈ Finset.range (K + 2), (if a < K then I a else if a = K then u else v) * mat K A B C D E M a b * if b < K then I b else if b = K then u else v
  simp only [Finset.sum_range_succ] at this
  simp only [Finset.sum_range] at this ⊢
  --> ⊢ 0 ≤ A * v ^ 2 + B * u * v + C * u ^ 2 + ∑ i, (∑ i_1, I ↑i * M ↑i ↑i_1 * I ↑i_1 + I ↑i * E ↑i * u + I ↑i * D ↑i * v)
  simp [mat] at this; /-> this : 0 ≤ ∑ x, (∑ x_1, I ↑x * M ↑x ↑x_1 * I ↑x_1 + I ↑x * E ↑x * u + I ↑x * D ↑x * v) + (u * C * u + u * B * v) + v * A * v -/ linarith
lemma In.ite {x y m r n s : ℝ} {p} [Decidable p] (h : In x m r) (k : In y n s) : In (if p then x else y) (if p then m else n) (if p then r else s) := by split_ifs <;> assumption
lemma riccati {t : ℕ → ℝ} {n K} (h : ∀ i < n, t i < t (i+1)) (t0 : t 0 = 0) {A B C : ℝ → ℝ} {G : ℕ → ℝ → ℝ}
    (cA : Continuous A) (cB : Continuous B) (cC : Continuous C) (cG : ∀ k, Continuous (G k))
    (p : ℕ → ℝ) (q : ℕ → ℕ → ℝ) (M : ℕ → ℕ → ℕ → ℝ) (pn : p n = 0) (qn : ∀ k, q k n = 0) (Mn : ∀ k l, M k l n = if k = l then 1 else 0)
    (H : ∀ i < n, ∀ x ∈ Icc (t i) (t (i+1)), ∀ (P : ℝ) (Q : ℕ → ℝ) (N : ℕ → ℕ → ℝ), Hu P (p i) (p (i+1)) → (∀ k, Hu (Q k) (q k i) (q k (i+1))) → (∀ k l, Hu (N k l) (M k l i) (M k l (i+1))) →
      ∀ z : ℕ → ℝ, 0 ≤ ∑ a ∈ Finset.range (K+2), ∑ b ∈ Finset.range (K+2), z a * mat K (A x) (B x + 2*P)
        (C x + P + x * ((p (i+1) - p i)/(t (i+1) - t i)) + 2 * x * ∑ k ∈ Finset.range K, Q k * G k x) (fun k => 2*Q k)
        (fun k => 2*(Q k + x * ((q k (i+1) - q k i)/(t (i+1) - t i))) + ∑ l ∈ Finset.range K, (N k l + N l k) * G l x) (fun k l => (M k l (i+1) - M k l i)/(t (i+1) - t i)) a b * z b) : RayOK (t n) A B C K G := by
  intro u v cv du
  --> u v : ℝ → ℝ;  cv : Continuous v;  du : ∀ (r : ℝ), HasDerivAt u (v r) r
  --> ⊢ 0 ≤ (∫ (r : ℝ) in 0..t n, A r * r ^ 2 * v r ^ 2 + B r * r * (u r * v r) + C r * u r ^ 2) + ∑ k ∈ Finset.range K, (∫ (r : ℝ) in 0..t n, G k r * u r) ^ 2
  have cu : Continuous u := continuous_iff_continuousAt.2 fun x => (du x).continuousAt
  let I := fun k x => ∫ r in (0:ℝ)..x, G k r * u r
  let J := fun x => ∫ r in (0:ℝ)..x, A r * r^2 * v r^2 + B r * r * (u r * v r) + C r * u r^2
  have dI : ∀ k x, HasDerivAt (I k) (G k x * u x) x := fun k x => (((cG k).mul cu).integral_hasStrictDerivAt _ x).hasDerivAt
  have dJ : ∀ x, HasDerivAt J (A x * x^2 * v x^2 + B x * x * (u x * v x) + C x * u x^2) x := fun x => (Continuous.integral_hasStrictDerivAt (f := fun r => A r * r^2 * v r^2 + B r * r * (u r * v r) + C r * u r^2) (by fun_prop) _ x).hasDerivAt
  let W := fun (x P : ℝ) (Q : ℕ → ℝ) (N : ℕ → ℕ → ℝ) => J x + x*P*u x*u x + ∑ k ∈ Finset.range K, (2*x*Q k*u x*I k x + ∑ l ∈ Finset.range K, N k l*I k x*I l x)
  let V := fun i => W (t i) (p i) (q · i) (M · · i)
  have st : ∀ i < n, V i ≤ V (i+1) := by
    intro i hi
    --> i : ℕ;  hi : i < n
    have o := sub_pos.2 (h i hi)
    --> o : 0 < t (i + 1) - t i
    let L := fun (y : ℕ → ℝ) x => y i + (y (i+1) - y i) * ((x - t i)/(t (i+1) - t i))
    let S := fun (y : ℕ → ℝ) => (y (i+1) - y i)/(t (i+1) - t i)
    have dL : ∀ y x, HasDerivAt (L y) (S y) x := fun y x => (((((hasDerivAt_id' x).sub_const _).div_const _).const_mul _).const_add _).congr_deriv (mul_one_div _ _)
    have d := fun x => ((dJ x).fun_add ((((hasDerivAt_id' x).fun_mul (dL p x)).fun_mul (du x)).fun_mul (du x))).fun_add (HasDerivAt.fun_sum (u := Finset.range K) fun k _ =>
      (((((hasDerivAt_id' x).const_mul 2).fun_mul (dL (q k) x)).fun_mul (du x)).fun_mul (dI k x)).fun_add (HasDerivAt.fun_sum (u := Finset.range K) fun l _ => ((dL (M k l) x).fun_mul (dI k x)).fun_mul (dI l x)))
    have m := monotoneOn_of_hasDerivWithinAt_nonneg (convex_Icc (t i) (t (i+1))) (fun x _ => (d x).continuousAt.continuousWithinAt) (fun x _ => (d x).hasDerivWithinAt) fun x hx => ?_
    --> m : MonotoneOn (fun i => J i + i * L p i * u i * u i + ∑ i_1 ∈ Finset.range K, (2 * i * L (q i_1) i * u i * I i_1 i + ∑ i_2 ∈ Finset.range K, L (M i_1 i_2) i * I i_1 i * I i_2 i)) (Icc (t i) (t (i + 1)))
    · simpa [L, V, W, o.ne'] using m (left_mem_Icc.2 (h i hi).le) (right_mem_Icc.2 (h i hi).le) (h i hi).le
    --> x : ℝ;  hx : x ∈ interior (Icc (t i) (t (i + 1)))  ⊢ (long)
    replace hx := interior_subset hx
    --> hx : x ∈ Icc (t i) (t (i + 1))  ⊢ (long)
    have hL : ∀ y, Hu (L y x) (y i) (y (i+1)) := fun y => In.cvx ⟨div_nonneg (sub_nonneg.2 hx.1) o.le, (div_le_one o).2 (by linarith [hx.2])⟩ _ _
    refine (matq (H i hi x hx _ _ _ (hL p) (fun k => hL (q k)) (fun k l => hL (M k l))) (u x) (x * v x) (I · x)).trans_eq ?_
    have eS : ∀ y : ℕ → ℝ, (y (i+1) - y i)/(t (i+1) - t i) = S y := fun _ => rfl
    simp only [eS p, eS (q _), eS (M _ _)]
    clear * -; clear_value L S I
    have := Finset.sum_comm (s := Finset.range K) (t := Finset.range K) (f := fun k l => I k x * L (M l k) x * G l x * u x)
    --> this : ∑ x_1 ∈ Finset.range K, ∑ y ∈ Finset.range K, I x_1 x * L (M y x_1) x * G y x * u x = ∑ y ∈ Finset.range K, ∑ x_1 ∈ Finset.range K, I x_1 x * L (M y x_1) x * G y x * u x
    --> ⊢ (long)
    simp only [mul_add, add_mul, Finset.mul_sum, Finset.sum_mul, Finset.sum_add_distrib, mul_one, one_mul]
    simp only [mul_comm, mul_left_comm, mul_assoc, sq] at this ⊢
    --> this : ∑ x_1 ∈ Finset.range K, ∑ x_2 ∈ Finset.range K, G x_2 x * (u x * (I x_1 x * L (M x_2 x_1) x)) = ∑ x_1 ∈ Finset.range K, ∑ x_2 ∈ Finset.range K, G x_1 x * (u x * (I x_2 x * L (M x_1 x_2) x))
    --> ⊢ (long)
    linarith
  have := Finset.sum_nonneg (s := Finset.range n) fun i hi => sub_nonneg.2 (st i (by simpa using hi))
  --> this : 0 ≤ ∑ i ∈ Finset.range n, (V (i + 1) - V i)
  rw [Finset.sum_range_sub] at this
  --> this : 0 ≤ V n - V 0
  simp only [V, W, pn, qn, Mn, t0, Finset.sum_range, Fin.val_inj] at this ⊢
  --> this : 0 ≤ J (t n) + t n * 0 * u (t n) * u (t n) + ∑ x, (2 * t n * 0 * u (t n) * I (↑x) (t n) + ∑ x_1, (if x = x_1 then 1 else 0) * I (↑x) (t n) * I (↑x_1) (t n)) - (J 0 + 0 * p 0 * u 0 * u 0 + ∑ x, (2 * 0 * q (↑x) 0 * u 0 * I (↑x) 0 + ∑ x_1, M (↑x) (↑x_1) 0 * I (↑x) 0 * I (↑x_1) 0))
  --> ⊢ 0 ≤ … + ∑ i, (∫ (r : ℝ) in 0..t n, G (↑i) r * u r) ^ 2
  simpa [I, J, sq] using this

def Lg (l : ℕ) (c : ℝ) : ℝ := if l = 0 then 1 else if l = 1 then c else if l = 2 then 1.5*(c*c)-0.5 else if l = 3 then c*(2.5*(c*c)-1.5) else c*c*(4.375*(c*c)-3.75)+0.375
lemma LgP (l : ℕ) : ∃ (n : ℕ) (w : Fin n → ℝ) (Y : ℝ → ℝ → ℝ → Fin n → ℝ), (∀ m, 0 ≤ w m) ∧ ∀ x y z a b c : ℝ, x^2+y^2+z^2 = 1 → a^2+b^2+c^2 = 1 → Lg l (x*a+y*b+z*c) = ∑ m, w m * (Y x y z m * Y a b c m) := by
  unfold Lg; split_ifs
  --> h✝ : l = 0
  --> ⊢ ∃ n w Y, (∀ (m : Fin n), 0 ≤ w m) ∧ ∀ (x y z a b c : ℝ), x ^ 2 + y ^ 2 + z ^ 2 = 1 → a ^ 2 + b ^ 2 + c ^ 2 = 1 → 1 = ∑ m, w m * (Y x y z m * Y a b c m)
  on_goal 1 => refine ⟨1, ![1], fun x y z => ![1], ?_⟩
  on_goal 2 => refine ⟨3, ![1,1,1], fun x y z => ![x,y,z], ?_⟩
  on_goal 3 => refine ⟨5, ![1/4,3,3,3/4,3], fun x y z => ![3*z^2-1,x*z,y*z,x^2-y^2,x*y], ?_⟩
  on_goal 4 => refine ⟨7, ![1/4,3/8,3/8,15/4,15,5/8,5/8], fun x y z => ![5*z^3-3*z,x*(5*z^2-1),y*(5*z^2-1),(x^2-y^2)*z,x*y*z,x^3-3*x*y^2,y^3-3*y*x^2], ?_⟩
  on_goal 5 => refine ⟨9, ![1/64,5/8,5/8,5/16,5/4,35/8,35/8,35/64,35/4], fun x y z => ![35*z^4-30*z^2+3,x*(7*z^3-3*z),y*(7*z^3-3*z),(x^2-y^2)*(7*z^2-1),x*y*(7*z^2-1),(x^3-3*x*y^2)*z,(y^3-3*y*x^2)*z,x^4-6*x^2*y^2+y^4,x*y*(x^2-y^2)], ?_⟩
  --> ⊢ (∀ (m : Fin 1), 0 ≤ ![1] m) ∧ ∀ (x y z a b c : ℝ), x ^ 2 + y ^ 2 + z ^ 2 = 1 → a ^ 2 + b ^ 2 + c ^ 2 = 1 → 1 = ∑ m, ![1] m * ((fun x y z => ![1]) x y z m * (fun x y z => ![1]) a b c m)
  all_goals
    refine ⟨fun m => by fin_cases m <;> norm_num, fun x y z a b c h k => ?_⟩
    simp [Fin.sum_univ_succ] <;> grind
lemma Lgp (l) (u : Cf) (n : ∀ i, ‖u i‖ = 1) (h : Fin 34 → ℝ) : 0 ≤ ∑ i, ∑ j, h i * h j * Lg l ⟪u i,u j⟫ := by
  obtain ⟨k,w,Y,p,e⟩ := LgP l
  --> k : ℕ;  w : Fin k → ℝ;  Y : ℝ → ℝ → ℝ → Fin k → ℝ;  p : ∀ (m : Fin k), 0 ≤ w m
  --> e : ∀ (x y z a b c : ℝ), x ^ 2 + y ^ 2 + z ^ 2 = 1 → a ^ 2 + b ^ 2 + c ^ 2 = 1 → Lg l (x * a + y * b + z * c) = ∑ m, w m * (Y x y z m * Y a b c m)
  have o : ∀ i, u i 0^2+u i 1^2+u i 2^2 = 1 := fun i => by rw [← no3, n, one_pow]
  refine (Finset.sum_nonneg (s := .univ) fun m _ => mul_nonneg (p m) (mul_self_nonneg (∑ i, h i * Y (u i 0) (u i 1) (u i 2) m))).trans_eq ?_
  --> ⊢ ∑ i, w i * ((∑ i_1, h i_1 * Y ((u i_1).ofLp 0) ((u i_1).ofLp 1) ((u i_1).ofLp 2) i) * ∑ i_1, h i_1 * Y ((u i_1).ofLp 0) ((u i_1).ofLp 1) ((u i_1).ofLp 2) i) = …
  simp only [in3, e _ _ _ _ _ _ (o _) (o _), Finset.mul_sum, Finset.sum_mul]
  --> ⊢ ∑ x, ∑ x_1, ∑ i, w x * (h i * Y ((u i).ofLp 0) ((u i).ofLp 1) ((u i).ofLp 2) x * (h x_1 * Y ((u x_1).ofLp 0) ((u x_1).ofLp 1) ((u x_1).ofLp 2) x)) = ∑ x, ∑ x_1, ∑ i, h x * h x_1 * (w i * (Y ((u x).ofLp 0) ((u x).ofLp 1) ((u x).ofLp 2) i * Y ((u x_1).ofLp 0) ((u x_1).ofLp 1) ((u x_1).ofLp 2) i))
  rw [Finset.sum_comm]; refine Finset.sum_congr rfl fun i _ => ?_
  --> i : Fin 34;  x✝ : i ∈ Finset.univ
  --> ⊢ ∑ x, ∑ i_1, w x * (h i_1 * Y ((u i_1).ofLp 0) ((u i_1).ofLp 1) ((u i_1).ofLp 2) x * (h i * …)) = ∑ x, ∑ i_1, h i * h x * (w i_1 * (Y ((u i).ofLp 0) ((u i).ofLp 1) ((u i).ofLp 2) i_1 * Y ((u x).ofLp 0) ((u x).ofLp 1) ((u x).ofLp 2) i_1))
  rw [Finset.sum_comm]; /-> ⊢ ∑ y, ∑ x, w x * (h y * Y ((u y).ofLp 0) ((u y).ofLp 1) ((u y).ofLp 2) x * …) = … -/ exact Finset.sum_congr rfl fun j _ => Finset.sum_congr rfl fun m _ => by ring
lemma screen (u : Cf) (n : ∀ i, ‖u i‖ = 1) (M) (h : ℕ → ℕ → Fin 34 → ℝ) (v : ℕ → ℝ) (W : Fin 34 → Fin 34 → ℝ) (d : ∀ i, W i i = 0)
    (o : ∀ i j, i ≠ j → ∑ l ∈ Finset.range 5, (∑ m ∈ Finset.range M, h l m i * h l m j) * Lg l ⟪u i,u j⟫ ≤ W i j + W j i) :
    ∑ i, (∑ m ∈ Finset.range M, v m * h 0 m i - (∑ l ∈ Finset.range 5, ∑ m ∈ Finset.range M, h l m i * h l m i)/2) ≤ (∑ m ∈ Finset.range M, v m^2)/2 + ∑ i, ∑ j, W i j := by
  let k := fun i j => ∑ l ∈ Finset.range 5, (∑ m ∈ Finset.range M, h l m i * h l m j) * Lg l ⟪u i,u j⟫
  have l1 : ∀ l, Lg l 1 = 1 := fun l => by norm_num [Lg]
  have a : ∑ i, ∑ j, k i j ≤ ∑ i, ∑ j, (W i j + W j i + if i = j then ∑ l ∈ Finset.range 5, ∑ m ∈ Finset.range M, h l m i * h l m i else 0) := Finset.sum_le_sum fun i _ => Finset.sum_le_sum fun j _ => by
    --> i : Fin 34;  x✝¹ : i ∈ Finset.univ;  j : Fin 34;  x✝ : j ∈ Finset.univ
    --> ⊢ k i j ≤ W i j + W j i + if i = j then ∑ l ∈ Finset.range 5, ∑ m ∈ Finset.range M, h l m i * h l m i else 0
    split_ifs with e
    --> e : i = j  ⊢ k i j ≤ W i j + W j i + ∑ l ∈ Finset.range 5, ∑ m ∈ Finset.range M, h l m i * h l m i
    · simp [k, e, d, n, l1]
    --> e : ¬i = j  ⊢ k i j ≤ W i j + W j i + 0
    · rw [add_zero]; /-> ⊢ k i j ≤ W i j + W j i -/ exact o i j e
  simp only [Finset.sum_add_distrib, Finset.sum_ite_eq, Finset.mem_univ, if_true] at a
  --> a : ∑ i, ∑ j, k i j ≤ ∑ x, ∑ x_1, W x x_1 + ∑ x, ∑ x_1, W x_1 x + ∑ x, ∑ l ∈ Finset.range 5, ∑ m ∈ Finset.range M, h l m x * h l m x
  have b : ∑ m ∈ Finset.range M, (2 * ∑ i, v m * h 0 m i - v m^2) ≤ ∑ i, ∑ j, k i j := by
    simp only [k, Finset.sum_mul]
    --> ⊢ … ≤ ∑ x, ∑ x_1, ∑ x_2 ∈ Finset.range 5, ∑ i ∈ Finset.range M, h x_2 i x * h x_2 i x_1 * Lg x_2 ⟪u x, u x_1⟫
    simp_rw [Finset.sum_comm (s := Finset.range 5) (t := Finset.range M), Finset.sum_comm (s := (.univ : Finset (Fin 34))) (t := Finset.range M), Finset.sum_comm (s := (.univ : Finset (Fin 34))) (t := Finset.range 5)]
    --> ⊢ … ≤ ∑ x ∈ Finset.range M, ∑ y ∈ Finset.range 5, ∑ x_1, ∑ x_2, h y x x_1 * h y x x_2 * Lg y ⟪u x_1, u x_2⟫
    refine Finset.sum_le_sum fun m _ => le_trans ?_ (Finset.single_le_sum (fun l _ => Lgp l u n (h l m)) (show 0 ∈ Finset.range 5 by simp))
    --> m : ℕ;  x✝ : m ∈ Finset.range M
    --> ⊢ 2 * ∑ i, v m * h 0 m i - v m ^ 2 ≤ ∑ i, ∑ j, h 0 m i * h 0 m j * Lg 0 ⟪u i, u j⟫
    simp only [Lg, if_true, mul_one, ← Finset.mul_sum, ← Finset.sum_mul]
    --> ⊢ 2 * (v m * ∑ i, h 0 m i) - v m ^ 2 ≤ (∑ i, h 0 m i) * ∑ i, h 0 m i
    nlinarith only [sq_nonneg (v m - ∑ i, h 0 m i)]
  rw [Finset.sum_sub_distrib, ← Finset.mul_sum, Finset.sum_comm] at b
  --> b : 2 * ∑ y, ∑ x ∈ Finset.range M, v x * h 0 x y - ∑ x ∈ Finset.range M, v x ^ 2 ≤ ∑ i, ∑ j, k i j
  rw [Finset.sum_sub_distrib, ← Finset.sum_div]
  --> ⊢ ∑ x, ∑ m ∈ Finset.range M, v m * h 0 m x - (∑ i, ∑ l ∈ Finset.range 5, …) / 2 ≤ …
  linarith [Finset.sum_comm (s := .univ) (t := .univ) (f := W)]
end

end
section
open MeasureTheory Set Real Filter Topology Function Numerics
open scoped RealInnerProductSpace
set_option maxHeartbeats 1000000
set_option maxRecDepth 10000
noncomputable section
lemma In.sum (K) {x m r : ℕ → ℝ} (h : ∀ k, In (x k) (m k) (r k)) : In (∑ k ∈ Finset.range K, x k) (∑ k ∈ Finset.range K, m k) (∑ k ∈ Finset.range K, r k) :=
  ⟨by rw [← Finset.sum_sub_distrib]; /-> ⊢ |∑ x_1 ∈ Finset.range K, (x x_1 - m x_1)| ≤ ∑ k ∈ Finset.range K, r k -/ exact (Finset.abs_sum_le_sum_abs _ _).trans (Finset.sum_le_sum fun k _ => (h k).h)⟩
lemma In.wid {x m r n s} (h : In x m r) (k : |m-n|+r ≤ s) : In x n s := ⟨by linarith [h.h, abs_sub_le x m n]⟩
lemma badL {x} (h : bad x = 0) : 0 < x := by simpa [bad] using h
structure Ce where
  F : Facts
  (p2 p1 p0 w1 w0 : ℝ → ℝ)
  e2 : Enc ss NN p2 p2M p2R
  e1 : Enc ss NN p1 p1M p1R
  e0 : Enc ss NN p0 p0M p0R
  f1 : Enc ss NN w1 w1M w1R
  f0 : Enc ss NN w0 w0M w0R
  d1 : ∀ x, HasDerivAt p1 (p2 x) x
  d0 : ∀ x, HasDerivAt p0 (p1 x) x
  dw : ∀ x, HasDerivAt w0 (w1 x) x
lemma rrp (F : Facts) {i} (h : i ≤ NN) : 0 ≤ rr i := F.1.1.ge.trans (mon F.2.1 (Nat.zero_le _) h)
lemma yyN (c) : yy c NN = 0 := by simp [yy]
lemma mkCe (F : Facts) : Nonempty Ce := by
  have h : ∀ i < NN, ss i < ss (i+1) := fun i k => pow_lt_pow_left₀ (F.2.1 i k) (rrp F k.le) two_ne_zero
  obtain ⟨p2,e2⟩ := interp h (yy 0) (yyN _)
  --> p2 : ℝ → ℝ
  --> e2 : Enc ss NN p2 (fun i => (yy 0 i + yy 0 (i + 1)) / 2) fun i => |yy 0 i - yy 0 (i + 1)| / 2
  obtain ⟨w1,f1⟩ := interp h (yy 1) (yyN _)
  --> w1 : ℝ → ℝ
  --> f1 : Enc ss NN w1 (fun i => (yy 1 i + yy 1 (i + 1)) / 2) fun i => |yy 1 i - yy 1 (i + 1)| / 2
  obtain ⟨p1,d1,e1⟩ := Enc.int (m := p2M) (r := p2R) e2 h p1NM p1NR (fun k => by rw [p1NM]) (fun k => by rw [p1NR])
  --> p1 : ℝ → ℝ;  d1 : ∀ (x : ℝ), HasDerivAt p1 (p2 x) x
  --> e1 : Enc ss NN p1 (fun i => p1NM (NN - (i + 1)) - (ss (i + 1) - ss i) * p2M i / 2) fun i => p1NR (NN - (i + 1)) + (ss (i + 1) - ss i) * (p2R i + |p2M i| / 2)
  obtain ⟨p0,d0,e0⟩ := Enc.int (m := p1M) (r := p1R) e1 h p0NM p0NR (fun k => by rw [p0NM]) (fun k => by rw [p0NR])
  --> p0 : ℝ → ℝ;  d0 : ∀ (x : ℝ), HasDerivAt p0 (p1 x) x
  --> e0 : Enc ss NN p0 (fun i => p0NM (NN - (i + 1)) - (ss (i + 1) - ss i) * p1M i / 2) fun i => p0NR (NN - (i + 1)) + (ss (i + 1) - ss i) * (p1R i + |p1M i| / 2)
  obtain ⟨w0,dw,f0⟩ := Enc.int (m := w1M) (r := w1R) f1 h w0NM w0NR (fun k => by rw [w0NM]) (fun k => by rw [w0NR])
  --> w0 : ℝ → ℝ;  dw : ∀ (x : ℝ), HasDerivAt w0 (w1 x) x
  --> f0 : Enc ss NN w0 (fun i => w0NM (NN - (i + 1)) - (ss (i + 1) - ss i) * w1M i / 2) fun i => w0NR (NN - (i + 1)) + (ss (i + 1) - ss i) * (w1R i + |w1M i| / 2)
  exact ⟨⟨F,p2,p1,p0,w1,w0,e2,e1,e0,f1,f0,d1,d0,dw⟩⟩
lemma NNe : NN = NB*512 := by delta NN; /-> ⊢ NB * 512 = NB * 512 -/ exact Eq.refl (NB*512)
def ix (r : ℝ) := Nat.findGreatest (fun i => rr i ≤ r) (NN-1)
lemma ixm : Monotone ix := fun _ _ h => Nat.findGreatest_mono_left (fun _ k => le_trans k h) _
lemma ixl (F : Facts) (r) : ix r < NN := (Nat.findGreatest_le _).trans_lt (by have := F.1.2.1; rw [NNe]; /-> this : 0 < NB  ⊢ NB * 512 - 1 < NB * 512 -/ omega)
lemma ixc (F : Facts) {r} (h : r ∈ Icc 0 (rr NN)) : r ∈ Icc (rr (ix r)) (rr (ix r+1)) := by
  refine ⟨Nat.findGreatest_spec (P := fun i => rr i ≤ r) (Nat.zero_le _) (F.1.1.le.trans h.1), ?_⟩
  --> ⊢ r ≤ rr (ix r + 1)
  by_cases e : ix r+1 = NN
  --> e : ix r + 1 = NN
  · rw [e]; /-> ⊢ r ≤ rr NN -/ exact h.2
  --> e : ¬ix r + 1 = NN
  have := ixl F r
  --> this : ix r < NN
  exact (not_le.1 (Nat.findGreatest_is_greatest (P := fun i => rr i ≤ r) (n := NN-1) (k := ix r+1) (Nat.lt_succ_self _) (by omega))).le
def jx (r : ℝ) := ix r / 512
lemma jxl (F : Facts) (r) : jx r < NB := by
  have := ixl F r
  --> this : ix r < NN
  rw [NNe] at this
  --> this : ix r < NB * 512
  rw [jx, Nat.div_lt_iff_lt_mul (by norm_num)]; /-> ⊢ ix r < NB * 512 -/ exact this
lemma jxm : Monotone jx := fun _ _ h => Nat.div_le_div_right (ixm h)
lemma jxc (F : Facts) {r} (h : r ∈ Icc 0 (rr NN)) : r ∈ Icc (rB (jx r)) (rB (jx r+1)) := by
  have := ixl F r
  --> this : ix r < NN
  refine ⟨le_trans (mon F.2.1 ?_ ?_) (ixc F h).1, (ixc F h).2.trans (mon F.2.1 ?_ ?_)⟩ <;> simp only [jx, NNe] at * <;> omega
lemma rBp (F : Facts) (r) : 0 ≤ rB (jx r) := rrp F (Nat.mul_le_mul_right _ (jxl F r).le)
lemma nuc (b : Fin 10) : ZZ b.succ = nu0 b ∧ RR b.succ 0 - RR 0 0 = nu1 b ∧ RR b.succ 1 - RR 0 1 = nu2 b ∧ RR b.succ 2 - RR 0 2 = nu3 b := by
  fin_cases b <;> simp [ZZ, RR, nu0, nu1, nu2, nu3] <;> norm_num
lemma nuc1 {y z : Space} {xm xr ym yr zm zr nx ny nz pm pr wm wr p w : ℝ} (hx : In (y 0) xm xr) (hy : In (y 1) ym yr) (hz : In (y 2) zm zr) (hp : In p pm pr) (hw : In w wm wr)
    (pos : 0 < ud xm xr ym yr zm zr nx ny nz) (a : y 0 - nx = z 0) (b : y 1 - ny = z 1) (c : y 2 - nz = z 2) : w * (1/‖z‖) + cv z (p • y) ≤ uu xm xr ym yr zm zr nx ny nz pm pr wm wr := by
  have := In.hi (In.mul (In.isq (In.add (In.add (In.mul (In.sub hx (In.c (nx))) (In.sub hx (In.c (nx)))) (In.mul (In.sub hy (In.c (ny))) (In.sub hy (In.c (ny))))) (In.mul (In.sub hz (In.c (nz))) (In.sub hz (In.c (nz))))) pos) (In.add hw (In.mul (In.mul (In.mul hp (In.add (In.add (In.mul (In.sub hx (In.c (nx))) hx) (In.mul (In.sub hy (In.c (ny))) hy)) (In.mul (In.sub hz (In.c (nz))) hz))) (In.isq (In.add (In.add (In.mul (In.sub hx (In.c (nx))) (In.sub hx (In.c (nx)))) (In.mul (In.sub hy (In.c (ny))) (In.sub hy (In.c (ny))))) (In.mul (In.sub hz (In.c (nz))) (In.sub hz (In.c (nz))))) pos)) (In.isq (In.add (In.add (In.mul (In.sub hx (In.c (nx))) (In.sub hx (In.c (nx)))) (In.mul (In.sub hy (In.c (ny))) (In.sub hy (In.c (ny))))) (In.mul (In.sub hz (In.c (nz))) (In.sub hz (In.c (nz))))) pos))))
  refine le_trans (le_of_eq ?_) this
  rw [a,b,c, ← in3, ← in3, ← norm_eq_sqrt_real_inner, cv, inner_smul_right]; /-> ⊢ w * (1 / ‖z‖) + p * ⟪z, y⟫ / ‖z‖ ^ 3 = 1 / ‖z‖ * (w + p * ⟪z, y⟫ * (1 / ‖z‖) * (1 / ‖z‖)) -/ ring
lemma minm {a x l h : ℝ} (p : l ≤ x) (q : x ≤ h) : min (a*l) (a*h) ≤ a*x := by
  rcases le_total 0 a with k | k
  --> k : 0 ≤ a
  exacts [min_le_of_left_le (by nlinarith), min_le_of_right_le (by nlinarith)]
lemma cellL {d0 d1 u0 u1 q ph w kv D T d k : ℝ} (h : 0 ≤ cellok d0 d1 u0 u1 q ph w kv) (D0 : 0 ≤ D) (T0 : 0 ≤ T) (p : 0 ≤ d) (e : d^2 = D+2*T)
    (a : d0 ≤ D) (b : D ≤ d1) (c : u0 ≤ T) (f : T ≤ u1) (g : k ≤ kv) : k*d^3 ≤ q*D+ph*T+w*d^2 := by
  have l : d*k ≤ √(d1+2*u1) * max kv 0 := (mul_le_mul_of_nonneg_left (le_max_of_le_left g) p).trans (mul_le_mul_of_nonneg_right (le_sqrt_of_sq_le (by linarith)) (le_max_right _ _))
  simp only [cellok, Nat.cast_zero, le_max_iff, le_min_iff] at h
  --> h : 0 ≤ q + (w - √(d1 + 2 * u1) * max kv 0) ∧ 0 ≤ ph + 2 * (w - √(d1 + 2 * u1) * max kv 0) ∨ 0 ≤ min ((q + (w - √(d1 + 2 * u1) * max kv 0)) * d0) ((q + (w - √(d1 + 2 * u1) * max kv 0)) * d1) + min ((ph + 2 * (w - √(d1 + 2 * u1) * max kv 0)) * u0) ((ph + 2 * (w - √(d1 + 2 * u1) * max kv 0)) * u1)
  generalize √(d1+2*u1) * max kv 0 = W at *
  --> W : ℝ;  l : d * k ≤ W
  --> h : 0 ≤ q + (w - W) ∧ 0 ≤ ph + 2 * (w - W) ∨ 0 ≤ min ((q + (w - W)) * d0) ((q + (w - W)) * d1) + min ((ph + 2 * (w - W)) * u0) ((ph + 2 * (w - W)) * u1)
  have : 0 ≤ (q+(w-W))*D + (ph+2*(w-W))*T := h.elim (fun h => add_nonneg (mul_nonneg h.1 D0) (mul_nonneg h.2 T0)) fun h => h.trans (add_le_add (minm a b) (minm c f))
  linarith [mul_le_mul_of_nonneg_left l (sq_nonneg d), congrArg ((w-W) * ·) e]
lemma hier (f : ℕ → ℕ) (h : ∑ a ∈ Finset.range 32, (if f (257+a) = 0 then 0 else ∑ t ∈ Finset.range 8, f (8*a+t)) = 0) {x : ℝ} (p : 0 ≤ x) (q : x ≤ 2) :
    ∃ a, f a = 0 ∧ x ∈ Icc (Numerics.cc a) (Numerics.cc (a+1)) := by
  obtain ⟨a,ha,ca⟩ := cover (fun a => Numerics.cc (257+a)) 31 (x := x) (by norm_num [Numerics.cc]; linarith) (by norm_num [Numerics.cc]; /-> ⊢ x ≤ 2 -/ linarith)
  --> a : ℕ;  ha : a < 31 + 1;  ca : x ∈ Icc (cc (257 + a)) (cc (257 + (a + 1)))
  have k := Finset.sum_eq_zero_iff.1 h a (Finset.mem_range.2 ha)
  --> k : (if f (257 + a) = 0 then 0 else ∑ t ∈ Finset.range 8, f (8 * a + t)) = 0
  by_cases z : f (257+a) = 0
  --> z : f (257 + a) = 0
  · exact ⟨_,z,ca⟩
  --> z : ¬f (257 + a) = 0
  rw [if_neg z] at k
  --> k : ∑ t ∈ Finset.range 8, f (8 * a + t) = 0
  have e : ∀ a ≤ 32, Numerics.cc (257+a) = Numerics.cc (8*a) := fun a l => by interval_cases a <;> norm_num [Numerics.cc]
  rw [e a (by omega), e (a+1) (by omega)] at ca
  --> ca : x ∈ Icc (cc (8 * a)) (cc (8 * (a + 1)))
  obtain ⟨t,ht,ct⟩ := cover (fun t => Numerics.cc (8*a+t)) 7 (x := x) ca.1 ca.2
  --> t : ℕ;  ht : t < 7 + 1;  ct : x ∈ Icc (cc (8 * a + t)) (cc (8 * a + (t + 1)))
  exact ⟨_, Finset.sum_eq_zero_iff.1 k t (Finset.mem_range.2 ht), ct⟩
lemma ite0 {a b : ℕ} (h : (if a = 0 then b else 1) = 0) : a = 0 ∧ b = 0 := by grind
lemma hier2 (f : ℕ → ℕ) (h : ∑ a ∈ Finset.range 25, (if f (201+a) = 0 then 0 else ∑ t ∈ Finset.range 8, f (8*a+t)) = 0) {x : ℝ} (p : al 0 ≤ x) (q : x ≤ al 200) :
    ∃ a, f a = 0 ∧ x ∈ Icc (al a) (al (a+1)) := by
  have e : ∀ a ≤ 25, al (201+a) = al (8*a) := fun a l => by interval_cases a <;> norm_num [al]
  obtain ⟨a,ha,ca⟩ := cover (fun a => al (8*a)) 24 (x := x) p q
  --> a : ℕ;  ha : a < 24 + 1;  ca : x ∈ Icc (al (8 * a)) (al (8 * (a + 1)))
  have k := Finset.sum_eq_zero_iff.1 h a (Finset.mem_range.2 ha)
  --> k : (if f (201 + a) = 0 then 0 else ∑ t ∈ Finset.range 8, f (8 * a + t)) = 0
  by_cases z : f (201+a) = 0
  --> z : f (201 + a) = 0
  · rw [← e a (by omega), ← e (a+1) (by omega)] at ca
    --> ca : x ∈ Icc (al (201 + a)) (al (201 + (a + 1)))
    exact ⟨_,z,ca⟩
  --> z : ¬f (201 + a) = 0
  rw [if_neg z] at k
  --> k : ∑ t ∈ Finset.range 8, f (8 * a + t) = 0
  obtain ⟨t,ht,ct⟩ := cover (fun t => al (8*a+t)) 7 (x := x) ca.1 ca.2
  --> t : ℕ;  ht : t < 7 + 1;  ct : x ∈ Icc (al (8 * a + t)) (al (8 * a + (t + 1)))
  exact ⟨_, Finset.sum_eq_zero_iff.1 k t (Finset.mem_range.2 ht), ct⟩
def pc (j k a : ℕ) : ℕ := bad (cellok (dlo j k^2) (dhi j k^2) (rB j*rB k*Numerics.cc a) (rB (j+1)*rB (k+1)*Numerics.cc (a+1)) (qq j k) ((bl 0 j-bl 1 j)+(bl 0 k-bl 1 k)) ((bl 2 j-bl 3 j)+(bl 2 k-bl 3 k)+2*eta)
  (kk 0 j k+(kk 1 j k*L1M a+ |kk 1 j k| *L1R a)+(kk 2 j k*L2M a+ |kk 2 j k| *L2R a)+(kk 3 j k*L3M a+ |kk 3 j k| *L3R a)+(kk 4 j k*L4M a+ |kk 4 j k| *L4R a)))
namespace Ce
variable (S : Ce)
def b (r : ℝ) := S.p0 (r^2) + 0.5 * S.w0 (r^2) + eta/4
def A (r : ℝ) := S.b r + 2*r^2*S.p1 (r^2)
def B (r : ℝ) := r^2*(5*S.p1 (r^2) + 2*r^2*S.p2 (r^2) + S.w1 (r^2))
structure Cell (i : ℕ) (r : ℝ) : Prop where
  x : In r (xM i) (xR i)
  s : In (r^2) (sM i) (sR i)
  p : In (S.p0 (r^2)) (p0M i) (p0R i)
  w : In (S.w0 (r^2)) (w0M i) (w0R i)
  b : In (S.b r) (cbM i) (cbR i)
  A : In (S.A r) (cAM i) (cAR i)
  B : In (S.B r) (cBM i) (cBR i)
  f : In (r*S.p0 (r^2)) (ffM i) (ffR i)
  fr : frl i ≤ S.p0 (r^2) + 2*r^2*S.p1 (r^2)
  c : cl0 i ≤ r^2*(mu+ee (i/512)-bl 7 (i/512)) - 8*r*(S.p0 (r^2)+S.w0 (r^2))
lemma cell {i r} (l : i < NN) (h : r ∈ Icc (rr i) (rr (i+1))) : S.Cell i r := by
  have p := rrp S.F l.le
  --> p : 0 ≤ rr i
  have k : r^2 ∈ Icc (ss i) (ss (i+1)) := ⟨pow_le_pow_left₀ p h.1 2, pow_le_pow_left₀ (p.trans h.1) h.2 2⟩
  have hx := In.hull h; have hs := In.hull k
  --> hx : Hu r (rr i) (rr (i + 1));  hs : Hu (r ^ 2) (ss i) (ss (i + 1))
  have hp0 := S.e0.e i l _ k; have hp1 := S.e1.e i l _ k; have hp2 := S.e2.e i l _ k; have hw0 := S.f0.e i l _ k; have hw1 := S.f1.e i l _ k
  --> hp0 : In (S.p0 (r ^ 2)) (p0M i) (p0R i);  hp1 : In (S.p1 (r ^ 2)) (p1M i) (p1R i)
  --> hp2 : In (S.p2 (r ^ 2)) (p2M i) (p2R i);  hw0 : In (S.w0 (r ^ 2)) (w0M i) (w0R i)
  --> hw1 : In (S.w1 (r ^ 2)) (w1M i) (w1R i)
  exact ⟨hx,hs,hp0,hw0,(In.add (In.add hp0 (In.mul (In.c (0.5)) hw0)) (In.c (eta/4))),(In.add (In.add (In.add hp0 (In.mul (In.c (0.5)) hw0)) (In.c (eta/4))) (In.mul (In.mul (In.c (2)) hs) hp1)),(In.mul hs (In.add (In.add (In.mul (In.c (5)) hp1) (In.mul (In.mul (In.c (2)) hs) hp2)) hw1)),(In.mul hx hp0),In.lo (In.add hp0 (In.mul (In.mul (In.c (2)) hs) hp1)),In.lo (In.sub (In.mul hs (In.c (mu+ee (i/512)-bl 7 (i/512)))) (In.mul (In.mul (In.c (8)) hx) (In.add hp0 hw0)))⟩
lemma cel {r} (h : r ∈ Icc 0 (rr NN)) : S.Cell (ix r) r := S.cell (ixl S.F r) (ixc S.F h)
lemma blk {r} (h : r ∈ Icc 0 (rr NN)) : In (S.p0 (r^2)) (bl 0 (jx r)) (bl 1 (jx r)) ∧ In (S.w0 (r^2)) (bl 2 (jx r)) (bl 3 (jx r)) ∧ In (r*S.p0 (r^2)) (bl 4 (jx r)) (bl 5 (jx r)) := by
  obtain ⟨a,b,c⟩ := S.F.2.2.1 _ (ixl S.F r)
  --> a : |p0M (ix r) - bl 0 (ix r / 512)| + p0R (ix r) ≤ bl 1 (ix r / 512)
  --> b : |w0M (ix r) - bl 2 (ix r / 512)| + w0R (ix r) ≤ bl 3 (ix r / 512)
  --> c : |ffM (ix r) - bl 4 (ix r / 512)| + ffR (ix r) ≤ bl 5 (ix r / 512)
  exact ⟨(S.cel h).p.wid a, (S.cel h).w.wid b, (S.cel h).f.wid c⟩
lemma out {r} (h : rr NN ≤ r) : S.p0 (r^2) = 0 ∧ S.p1 (r^2) = 0 ∧ S.p2 (r^2) = 0 ∧ S.w0 (r^2) = 0 ∧ S.w1 (r^2) = 0 := by
  have k := pow_le_pow_left₀ (rrp S.F le_rfl) h 2
  --> k : rr NN ^ 2 ≤ r ^ 2
  exact ⟨S.e0.z _ k, S.e1.z _ k, S.e2.z _ k, S.f0.z _ k, S.f1.z _ k⟩
lemma wp {r} (h : 0 ≤ r) : 0 ≤ S.w0 (r^2) + eta := by
  rcases le_total (rr NN) r with k | k
  --> k : rr NN ≤ r
  · simpa [S.out k] using S.F.1.2.2.2.1.le
  --> k : r ≤ rr NN
  · linarith [(S.cel ⟨h,k⟩).w.lo, (S.F.2.2.2.2.1 _ (ixl S.F r)).1]
lemma quo {r s} (s0 : 0 ≤ s) (l : s ≤ r) (r1 : r ≤ rr NN) : dlo (jx r) (jx s) ≤ r-s ∧ r-s ≤ dhi (jx r) (jx s) ∧ qq (jx r) (jx s) * (r-s) ≤ r*S.p0 (r^2) - s*S.p0 (s^2) := by
  have hr : r ∈ Icc 0 (rr NN) := ⟨s0.trans l,r1⟩
  have hs : s ∈ Icc 0 (rr NN) := ⟨s0,l.trans r1⟩
  have a : dlo (jx r) (jx s) ≤ r-s := max_le (by simpa using l) (sub_le_sub (jxc S.F hr).1 (jxc S.F hs).2)
  have b : r-s ≤ dhi (jx r) (jx s) := sub_le_sub (jxc S.F hr).2 (jxc S.F hs).1
  refine ⟨a,b,?_⟩
  --> ⊢ qq (jx r) (jx s) * (r - s) ≤ r * S.p0 (r ^ 2) - s * S.p0 (s ^ 2)
  unfold qq; split_ifs with h
  --> h : jx r < jx s + 9  ⊢ bl 6 (jx s) * (r - s) ≤ r * S.p0 (r ^ 2) - s * S.p0 (s ^ 2)
  · have d : ∀ r, HasDerivAt (fun r => r*S.p0 (r^2)) (S.p0 (r^2) + 2*r^2*S.p1 (r^2)) r := fun r =>
      ((hasDerivAt_id' r).fun_mul (HasDerivAt.comp (h := fun r : ℝ => r^2) r (S.d0 _) (hasDerivAt_pow 2 r))).congr_deriv (by simp; /-> l : s ≤ r✝;  r1 : r✝ ≤ rr NN;  hr : r✝ ∈ Icc 0 (rr NN);  a : dlo (jx r✝) (jx s) ≤ r✝ - s;  b : r✝ - s ≤ dhi (jx r✝) (jx s);  h : jx r✝ < jx s + 9  ⊢ r * (S.p1 (r ^ 2) * (2 * r)) = 2 * r ^ 2 * S.p1 (r ^ 2) -/ ring)
    refine (convex_Icc s r).mul_sub_le_image_sub_of_le_deriv (fun x _ => (d x).continuousAt.continuousWithinAt) (fun x _ => (d x).differentiableAt.differentiableWithinAt) (fun x hx => ?_) s ⟨le_rfl,l⟩ r ⟨l,le_rfl⟩ l
    --> x : ℝ;  hx : x ∈ interior (Icc s r)  ⊢ bl 6 (jx s) ≤ deriv (fun r => r * S.p0 (r ^ 2)) x
    replace hx := interior_subset hx
    --> hx : x ∈ Icc s r
    have u := jxm hx.1; have v := jxm hx.2
    --> u : jx s ≤ jx x;  v : jx x ≤ jx r
    have := S.F.2.2.2.1 _ (ixl S.F x) (jx x - jx s) (by omega)
    --> this : bl 6 (ix x / 512 - (jx x - jx s)) ≤ frl (ix x)
    rw [show ix x/512 - (jx x - jx s) = jx s from Nat.sub_sub_self u] at this
    --> this : bl 6 (jx s) ≤ frl (ix x)
    rw [(d x).deriv]; /-> ⊢ bl 6 (jx s) ≤ S.p0 (x ^ 2) + 2 * x ^ 2 * S.p1 (x ^ 2) -/ exact this.trans (S.cel ⟨s0.trans hx.1, hx.2.trans r1⟩).fr
  --> h : ¬jx r < jx s + 9
  --> ⊢ min (df (jx r) (jx s) / dlo (jx r) (jx s)) (df (jx r) (jx s) / dhi (jx r) (jx s)) * (r - s) ≤ r * S.p0 (r ^ 2) - s * S.p0 (s ^ 2)
  have j := jxl S.F r
  --> j : jx r < NB
  have p : 0 < dlo (jx r) (jx s) := lt_max_of_lt_right (sub_pos.2 ((S.F.2.1 ((jx s+1)*512) (by rw [NNe]; omega)).trans_le (mon S.F.2.1 (by omega) (by rw [NNe]; /-> ⊢ jx r * 512 ≤ NB * 512 -/ omega))))
  have q := p.trans_le (a.trans b)
  --> q : 0 < dhi (jx r) (jx s)
  refine le_trans ?_ (show df (jx r) (jx s) ≤ _ from sub_le_sub (S.blk hr).2.2.lo (S.blk hs).2.2.hi)
  --> ⊢ min (df (jx r) (jx s) / dlo (jx r) (jx s)) (df (jx r) (jx s) / dhi (jx r) (jx s)) * (r - s) ≤ df (jx r) (jx s)
  generalize e : min (_ : ℝ) _ = m
  --> m : ℝ;  e : min (df (jx r) (jx s) / dlo (jx r) (jx s)) (df (jx r) (jx s) / dhi (jx r) (jx s)) = m
  --> ⊢ m * (r - s) ≤ df (jx r) (jx s)
  have := le_min_iff.1 e.ge
  --> this : m ≤ df (jx r) (jx s) / dlo (jx r) (jx s) ∧ m ≤ df (jx r) (jx s) / dhi (jx r) (jx s)
  rw [le_div_iff₀ p, le_div_iff₀ q] at this
  --> this : m * dlo (jx r) (jx s) ≤ df (jx r) (jx s) ∧ m * dhi (jx r) (jx s) ≤ df (jx r) (jx s)
  rcases le_total 0 m with k | k <;> nlinarith only [this.1,this.2,a,b,k]
def ker (r s : ℝ) (u v : Space) := cv (r • u - s • v) (S.p0 (r^2) • r • u - S.p0 (s^2) • s • v) + (S.w0 (r^2) + S.w0 (s^2) + 2*eta) / ‖r • u - s • v‖
lemma cvs (a b c d) : cv (a-b) (c-d) = cv (b-a) (d-c) := by rw [cv, cv, norm_sub_rev, ← inner_neg_neg, neg_sub, neg_sub]
lemma pair1 {r s u v} (s0 : 0 ≤ s) (l : s ≤ r) (r1 : r ≤ rr NN) (hu : ‖u‖ = 1) (hv : ‖v‖ = 1) (p : 0 < ‖r • u - s • v‖) :
    ∑ l ∈ Finset.range 5, kk l (jx r) (jx s) * Lg l ⟪u,v⟫ ≤ S.ker r s u v := by
  have r0 := s0.trans l
  --> r0 : 0 ≤ r
  have hr : r ∈ Icc 0 (rr NN) := ⟨r0,r1⟩
  have hs : s ∈ Icc 0 (rr NN) := ⟨s0,l.trans r1⟩
  obtain ⟨q1,q2,q3⟩ := S.quo s0 l r1
  --> q1 : dlo (jx r) (jx s) ≤ r - s;  q2 : r - s ≤ dhi (jx r) (jx s)
  --> q3 : qq (jx r) (jx s) * (r - s) ≤ r * S.p0 (r ^ 2) - s * S.p0 (s ^ 2)
  have c := abs_real_inner_le_norm u v
  --> c : |⟪u, v⟫| ≤ ‖u‖ * ‖v‖
  rw [hu,hv,mul_one,abs_le] at c
  --> c : -1 ≤ ⟪u, v⟫ ∧ ⟪u, v⟫ ≤ 1
  obtain ⟨a,ha,ca⟩ := hier (pc (jx r) (jx s)) (S.F.2.2.2.2.2.2.2.2.1 _ (jxl S.F r) (jx s) (Nat.lt_succ_of_le (jxm l))) (x := 1-⟪u,v⟫) (by linarith) (by linarith)
  --> a : ℕ;  ha : pc (jx r) (jx s) a = 0;  ca : 1 - ⟪u, v⟫ ∈ Icc (cc a) (cc (a + 1))
  have c0 : 0 ≤ Numerics.cc a := by unfold Numerics.cc; /-> ⊢ 0 ≤ 2 * (↑(if a < 257 then a else (a - 257) * 8) / 256) ^ 2 -/ positivity
  have c1 := c0.trans ca.1
  --> c1 : 0 ≤ 1 - ⟪u, v⟫
  have jr := jxc S.F hr; have js := jxc S.F hs
  --> jr : r ∈ Icc (rB (jx r)) (rB (jx r + 1));  js : s ∈ Icc (rB (jx s)) (rB (jx s + 1))
  have ru := mul_le_mul jr.2 js.2 s0 (r0.trans jr.2)
  --> ru : r * s ≤ rB (jx r + 1) * rB (jx s + 1)
  unfold pc at ha
  have k := cellL (k := ∑ l ∈ Finset.range 5, kk l (jx r) (jx s) * Lg l ⟪u,v⟫) (badL ha).le (sq_nonneg (r-s)) (mul_nonneg (mul_nonneg r0 s0) c1) p.le
    (by simp [norm_sub_sq_real, norm_smul, inner_smul_left, inner_smul_right, hu, hv]; ring) (pow_le_pow_left₀ (by simp [dlo]) q1 2) (pow_le_pow_left₀ (sub_nonneg.2 l) q2 2)
    (mul_le_mul (mul_le_mul jr.1 js.1 (rBp S.F _) r0) ca.1 c0 (mul_nonneg r0 s0)) (mul_le_mul ru ca.2 c1 ((mul_nonneg r0 s0).trans ru)) (by
      --> ⊢ … ≤ kk 0 (jx r) (jx s) + (kk 1 (jx r) (jx s) * L1M a + |kk 1 (jx r) (jx s)| * L1R a) + (kk 2 (jx r) (jx s) * L2M a + |kk 2 (jx r) (jx s)| * L2R a) + (kk 3 (jx r) (jx s) * L3M a + |kk 3 (jx r) (jx s)| * L3R a) + (kk 4 (jx r) (jx s) * L4M a + |kk 4 (jx r) (jx s)| * L4R a)
      have hc := In.hull ca
      --> hc : Hu (1 - ⟪u, v⟫) (cc a) (cc (a + 1))
      have m : ∀ l {x m ρ}, In x m ρ → kk l (jx r) (jx s) * x ≤ kk l (jx r) (jx s) * m + |kk l (jx r) (jx s)| * ρ := fun l _ _ _ h => by simpa using ((In.c (kk l (jx r) (jx s))).mul h).hi
      have a1 := @m 1 _ (L1M a) (L1R a) (In.sub (In.c (1)) hc)
      --> a1 : kk 1 (jx r) (jx s) * (1 - (1 - ⟪u, v⟫)) ≤ kk 1 (jx r) (jx s) * L1M a + |kk 1 (jx r) (jx s)| * L1R a
      have a2 := @m 2 _ (L2M a) (L2R a) (In.sub (In.mul (In.c (1.5)) (In.mul (In.sub (In.c (1)) hc) (In.sub (In.c (1)) hc))) (In.c (0.5)))
      --> a2 : kk 2 (jx r) (jx s) * (1.5 * ((1 - (1 - ⟪u, v⟫)) * (1 - (1 - ⟪u, v⟫))) - 0.5) ≤ kk 2 (jx r) (jx s) * L2M a + |kk 2 (jx r) (jx s)| * L2R a
      have a3 := @m 3 _ (L3M a) (L3R a) (In.mul (In.sub (In.c (1)) hc) (In.sub (In.mul (In.c (2.5)) (In.mul (In.sub (In.c (1)) hc) (In.sub (In.c (1)) hc))) (In.c (1.5))))
      --> a3 : kk 3 (jx r) (jx s) * ((1 - (1 - ⟪u, v⟫)) * (2.5 * ((1 - (1 - ⟪u, v⟫)) * (1 - (1 - ⟪u, v⟫))) - 1.5)) ≤ kk 3 (jx r) (jx s) * L3M a + |kk 3 (jx r) (jx s)| * L3R a
      have a4 := @m 4 _ (L4M a) (L4R a) (In.add (In.mul (In.mul (In.sub (In.c (1)) hc) (In.sub (In.c (1)) hc)) (In.sub (In.mul (In.c (4.375)) (In.mul (In.sub (In.c (1)) hc) (In.sub (In.c (1)) hc))) (In.c (3.75)))) (In.c (0.375)))
      --> a4 : kk 4 (jx r) (jx s) * ((1 - (1 - ⟪u, v⟫)) * (1 - (1 - ⟪u, v⟫)) * (4.375 * ((1 - (1 - ⟪u, v⟫)) * (1 - (1 - ⟪u, v⟫))) - 3.75) + 0.375) ≤ kk 4 (jx r) (jx s) * L4M a + |kk 4 (jx r) (jx s)| * L4R a
      simp [Finset.sum_range_succ, Lg]
      --> ⊢ kk 0 (jx r) (jx s) + kk 1 (jx r) (jx s) * ⟪u, v⟫ + kk 2 (jx r) (jx s) * (1.5 * (⟪u, v⟫ * ⟪u, v⟫) - 0.5) + kk 3 (jx r) (jx s) * (⟪u, v⟫ * (2.5 * (⟪u, v⟫ * ⟪u, v⟫) - 1.5)) + kk 4 (jx r) (jx s) * (⟪u, v⟫ * ⟪u, v⟫ * (4.375 * (⟪u, v⟫ * ⟪u, v⟫) - 3.75) + 0.375) ≤ …
      linarith only [a1,a2,a3,a4])
  --> k : (∑ l ∈ Finset.range 5, kk l (jx r) (jx s) * Lg l ⟪u, v⟫) * ‖r • u - s • v‖ ^ 3 ≤ qq (jx r) (jx s) * (r - s) ^ 2 + (bl 0 (jx r) - bl 1 (jx r) + (bl 0 (jx s) - bl 1 (jx s))) * (r * s * (1 - ⟪u, v⟫)) + (bl 2 (jx r) - bl 3 (jx r) + (bl 2 (jx s) - bl 3 (jx s)) + 2 * eta) * ‖r • u - s • v‖ ^ 2
  refine le_of_mul_le_mul_right (k.trans ?_) (pow_pos p 3)
  --> ⊢ qq (jx r) (jx s) * (r - s) ^ 2 + (bl 0 (jx r) - bl 1 (jx r) + (bl 0 (jx s) - bl 1 (jx s))) * (r * s * (1 - ⟪u, v⟫)) + (bl 2 (jx r) - bl 3 (jx r) + (bl 2 (jx s) - bl 3 (jx s)) + 2 * eta) * ‖r • u - s • v‖ ^ 2 ≤ S.ker r s u v * ‖r • u - s • v‖ ^ 3
  have e : S.ker r s u v * ‖r • u - s • v‖^3 = (r*S.p0 (r^2) - s*S.p0 (s^2))*(r-s) + (S.p0 (r^2)+S.p0 (s^2))*(r*s*(1-⟪u,v⟫)) + (S.w0 (r^2) + S.w0 (s^2) + 2*eta) * ‖r • u - s • v‖^2 := by
    simp only [ker, cv, inner_sub_left, inner_sub_right, real_inner_smul_left, inner_smul_right]
    --> ⊢ ((S.p0 (r ^ 2) * (r * (r * ⟪u, u⟫ - s * ⟪v, u⟫)) - S.p0 (s ^ 2) * (s * (r * ⟪u, v⟫ - s * ⟪v, v⟫))) / ‖r • u - s • v‖ ^ 3 + … / ‖r • u - s • v‖) * ‖r • u - s • v‖ ^ 3 = (r * S.p0 (r ^ 2) - s * S.p0 (s ^ 2)) * (r - s) + (S.p0 (r ^ 2) + S.p0 (s ^ 2)) * (r * s * (1 - ⟪u, v⟫)) + (S.w0 (r ^ 2) + S.w0 (s ^ 2) + 2 * eta) * ‖r • u - s • v‖ ^ 2
    simp only [real_inner_self_eq_norm_sq, hu, hv, real_inner_comm u v]; field_simp; /-> ⊢ r * S.p0 (r ^ 2) * (r - s * ⟪u, v⟫) - s * S.p0 (s ^ 2) * (r * ⟪u, v⟫ - s) + ‖r • u - s • v‖ ^ 2 * … = … + r * s * (S.p0 (r ^ 2) + S.p0 (s ^ 2)) * (1 - ⟪u, v⟫) + ‖r • u - s • v‖ ^ 2 * … -/ ring
  rw [e]
  --> ⊢ … ≤ (r * S.p0 (r ^ 2) - s * S.p0 (s ^ 2)) * (r - s) + (S.p0 (r ^ 2) + S.p0 (s ^ 2)) * (r * s * (1 - ⟪u, v⟫)) + (S.w0 (r ^ 2) + S.w0 (s ^ 2) + 2 * eta) * ‖r • u - s • v‖ ^ 2
  refine add_le_add (add_le_add (by nlinarith only [q3,l]) (mul_le_mul_of_nonneg_right (add_le_add (S.blk hr).1.lo (S.blk hs).1.lo) (by positivity))) (mul_le_mul_of_nonneg_right ?_ (sq_nonneg _))
  --> ⊢ bl 2 (jx r) - bl 3 (jx r) + (bl 2 (jx s) - bl 3 (jx s)) + 2 * eta ≤ S.w0 (r ^ 2) + S.w0 (s ^ 2) + 2 * eta
  linarith only [(S.blk hr).2.1.lo, (S.blk hs).2.1.lo]
def H (l m : ℕ) (r : ℝ) := if r < rr NN then hh l m (jx r) else 0
lemma pair {r s u v} (s0 : 0 ≤ s) (r0 : 0 ≤ r) (hu : ‖u‖ = 1) (hv : ‖v‖ = 1) (p : 0 < ‖r • u - s • v‖) :
    ∑ l ∈ Finset.range 5, (∑ m ∈ Finset.range NH, H l m r * H l m s) * Lg l ⟪u,v⟫ ≤ S.ker r s u v := by
  wlog l : s ≤ r
  --> this : ∀ (S : Ce) {r s : ℝ} {u v : Space}, 0 ≤ s → 0 ≤ r → ‖u‖ = 1 → ‖v‖ = 1 → 0 < ‖r • u - s • v‖ → s ≤ r → ∑ l ∈ Finset.range 5, (∑ m ∈ Finset.range NH, H l m r * H l m s) * Lg l ⟪u, v⟫ ≤ S.ker r s u v
  --> l : ¬s ≤ r
  · have := this S r0 s0 hv hu (by rwa [norm_sub_rev]) (by linarith)
    --> this : ∑ l ∈ Finset.range 5, (∑ m ∈ Finset.range NH, H l m s * H l m r) * Lg l ⟪v, u⟫ ≤ S.ker s r v u
    rw [ker, cvs, norm_sub_rev, add_comm (S.w0 _), real_inner_comm]
    --> ⊢ ∑ l ∈ Finset.range 5, … * Lg l ⟪v, u⟫ ≤ cv (s • v - r • u) (S.p0 (s ^ 2) • s • v - S.p0 (r ^ 2) • r • u) + (S.w0 (s ^ 2) + S.w0 (r ^ 2) + 2 * eta) / ‖s • v - r • u‖
    simpa only [mul_comm (H _ _ r), ker] using this
  --> l : s ≤ r
  by_cases h : r < rr NN
  --> h : r < rr NN
  · simpa only [H, h, l.trans_lt h, if_true, kk] using S.pair1 s0 l h.le hu hv p
  --> h : ¬r < rr NN
  have o := S.out (not_lt.1 h)
  --> o : S.p0 (r ^ 2) = 0 ∧ S.p1 (r ^ 2) = 0 ∧ S.p2 (r ^ 2) = 0 ∧ S.w0 (r ^ 2) = 0 ∧ S.w1 (r ^ 2) = 0
  simp only [H, h, if_false, zero_mul, Finset.sum_const_zero, ker, o, zero_smul, zero_sub, zero_add]
  --> ⊢ 0 ≤ cv (r • u - s • v) (-(S.p0 (s ^ 2) • s • v)) + (S.w0 (s ^ 2) + 2 * eta) / ‖r • u - s • v‖
  have w := S.wp s0
  --> w : 0 ≤ S.w0 (s ^ 2) + eta
  have k : ‖-(S.p0 (s^2) • s • v)‖ ≤ (S.w0 (s^2) + eta) * ‖r • u - s • v‖ := by
    have d := norm_sub_norm_le (r • u) (s • v)
    --> d : ‖r • u‖ - ‖s • v‖ ≤ ‖r • u - s • v‖
    simp only [norm_neg, norm_smul, hu, hv, mul_one, norm_of_nonneg s0, norm_of_nonneg r0] at d ⊢
    --> d : r - s ≤ ‖r • u - s • v‖  ⊢ ‖S.p0 (s ^ 2)‖ * s ≤ (S.w0 (s ^ 2) + eta) * ‖r • u - s • v‖
    rcases le_total (rr NN) s with k | k
    --> k : rr NN ≤ s
    · rw [(S.out k).1, norm_zero, zero_mul]; /-> ⊢ 0 ≤ (S.w0 (s ^ 2) + eta) * ‖r • u - s • v‖ -/ positivity
    --> k : s ≤ rr NN
    have c := S.cel ⟨s0,k⟩
    --> c : S.Cell (ix s) s
    have i := (ixc S.F ⟨s0,k⟩).2
    --> i : s ≤ rr (ix s + 1)
    obtain ⟨a,b,_⟩ := S.F.2.2.2.2.1 _ (ixl S.F s)
    --> a : 0 ≤ w0M (ix s) - w0R (ix s) + eta
    --> b : (|p0M (ix s)| + p0R (ix s)) * rr (ix s + 1) ≤ (w0M (ix s) - w0R (ix s) + eta) * (rr NN - rr (ix s + 1))
    --> right✝ : 0 ≤ cbM (ix s) - cbR (ix s)
    exact ((mul_le_mul c.p.ab i s0 ((abs_nonneg _).trans c.p.ab)).trans b).trans (mul_le_mul_of_nonneg (by linarith [c.w.lo]) (by linarith) a p.le)
  have := (abs_le.1 (cvb k)).1
  --> this : -((S.w0 (s ^ 2) + eta) * (1 / ‖r • u - s • v‖)) ≤ cv (r • u - s • v) (-(S.p0 (s ^ 2) • s • v))
  have q := div_pos S.F.1.2.2.2.1 p
  --> q : 0 < eta / ‖r • u - s • v‖
  simp only [div_eq_mul_inv] at this q ⊢; /-> this : -((S.w0 (s ^ 2) + eta) * (1 * ‖r • u - s • v‖⁻¹)) ≤ cv (r • u - s • v) (-(S.p0 (s ^ 2) • s • v));  q : 0 < eta * ‖r • u - s • v‖⁻¹  ⊢ 0 ≤ cv (r • u - s • v) (-(S.p0 (s ^ 2) • s • v)) + (S.w0 (s ^ 2) + 2 * eta) * ‖r • u - s • v‖⁻¹ -/ linarith
def FF (y : Space) := S.p0 (‖y - RR 0‖^2) • (y - RR 0)
def w (y : Space) := S.w0 (‖y - RR 0‖^2) + eta
def m (y : Space) := 3*S.p0 (‖y - RR 0‖^2) + 2*‖y - RR 0‖^2*S.p1 (‖y - RR 0‖^2) + S.w y
def n (y : Space) := (2*(5*S.p1 (‖y - RR 0‖^2) + 2*‖y - RR 0‖^2*S.p2 (‖y - RR 0‖^2) + S.w1 (‖y - RR 0‖^2))) • (y - RR 0)
def e (y : Space) := mu + if ‖y - RR 0‖ < rr NN then ee (jx ‖y - RR 0‖) else 0
lemma dq (y : Space) : HasFDerivAt (fun y => ‖y - RR 0‖^2) ((2:ℝ) • innerSL ℝ (y - RR 0)) y :=
  ((hasFDerivAt_id y).sub_const (RR 0)).norm_sq.congr_fderiv (by ext v; /-> v : Space  ⊢ (2 • (innerSL ℝ) (id y - RR 0) ∘SL ContinuousLinearMap.id ℝ Space) v = (2 • (innerSL ℝ) (y - RR 0)) v -/ simp)
lemma dF (y v) : fderiv ℝ S.FF y v = S.p0 (‖y - RR 0‖^2) • v + (S.p1 (‖y - RR 0‖^2) * (2*⟪y - RR 0,v⟫)) • (y - RR 0) := by
  have : HasFDerivAt S.FF _ y := ((S.d0 _).comp_hasFDerivAt y (dq y)).smul ((hasFDerivAt_id y).sub_const (RR 0))
  --> this : HasFDerivAt S.FF ((S.p0 ∘ fun y => ‖y - RR 0‖ ^ 2) y • ContinuousLinearMap.id ℝ Space + (S.p1 (‖y - RR 0‖ ^ 2) • 2 • (innerSL ℝ) (y - RR 0)).smulRight (y - RR 0)) y
  rw [this.fderiv]; /-> ⊢ ((S.p0 ∘ fun y => ‖y - RR 0‖ ^ 2) y • ContinuousLinearMap.id ℝ Space + (S.p1 (‖y - RR 0‖ ^ 2) • 2 • (innerSL ℝ) (y - RR 0)).smulRight (y - RR 0)) v = … -/ rfl
lemma pot {r} (h : r ∈ Ioo 0 (rr NN)) {y} (hy : y ∈ S2.K) : cl (ix r) ≤ r^2 * Pot S.FF S.w e eta kap (r • om y + RR 0) := by
  have h' := Ioo_subset_Icc_self h
  --> h' : r ∈ Icc 0 (rr NN)
  have r0 := h.1
  --> r0 : 0 < r
  obtain ⟨_,_,_,_,_,k0,t0,t1,a0,a1⟩ := S.F.1
  --> left✝⁴ : rr 0 = 0;  left✝³ : 0 < NB;  left✝² : rr NN < 2.6;  left✝¹ : 0 < eta;  left✝ : 0 < mu
  --> k0 : 0 < kap;  t0 : th 0 ≤ 0;  t1 : π ≤ th 40;  a0 : al 0 ≤ -π;  a1 : π ≤ al 200
  obtain ⟨a,ha,hth⟩ := cover th 39 (t0.trans hy.1.1) (hy.1.2.trans t1)
  --> a : ℕ;  ha : a < 39 + 1;  hth : y.1 ∈ Icc (th a) (th (a + 1))
  obtain ⟨b,hb,hal⟩ := hier2 (nk (jx r) a) (S.F.2.2.2.2.2.2.2.2.2.1 _ (jxl S.F r) a ha) (a0.trans hy.2.1) (hy.2.2.trans a1)
  --> b : ℕ;  hb : nk (jx r) a b = 0;  hal : y.2 ∈ Icc (al b) (al (b + 1))
  replace hth := In.hull hth; replace hal := In.hull hal
  --> hth : Hu y.1 (th a) (th (a + 1));  hal : Hu y.2 (al b) (al (b + 1))
  have hr := In.hull (jxc S.F h')
  --> hr : Hu r (rB (jx r)) (rB (jx r + 1))
  unfold nk nucok at hb
  obtain ⟨f1,f2⟩ := ite0 hb
  --> f1 : ∑ b_1 ∈ Finset.range 10, bad (ud (rBM (jx r) * oxM a b) ((|rBM (jx r)| + rBR (jx r)) * oxR a b + rBR (jx r) * |oxM a b|) (rBM (jx r) * oyM a b) ((|rBM (jx r)| + rBR (jx r)) * oyR a b + rBR (jx r) * |oyM a b|) (rBM (jx r) * cthM a) ((|rBM (jx r)| + rBR (jx r)) * cthR a + rBR (jx r) * |cthM a|) (nu1 b_1) (nu2 b_1) (nu3 b_1)) = 0
  --> f2 : bad (bl 7 (jx r) - ∑ b_1 ∈ Finset.range 10, nu0 b_1 * uu (rBM (jx r) * oxM a b) ((|rBM (jx r)| + rBR (jx r)) * oxR a b + rBR (jx r) * |oxM a b|) (rBM (jx r) * oyM a b) ((|rBM (jx r)| + rBR (jx r)) * oyR a b + rBR (jx r) * |oyM a b|) (rBM (jx r) * cthM a) ((|rBM (jx r)| + rBR (jx r)) * cthR a + rBR (jx r) * |cthM a|) (nu1 b_1) (nu2 b_1) (nu3 b_1) (bl 0 (jx r)) (bl 1 (jx r)) (bl 2 (jx r)) (bl 3 (jx r))) = 0
  replace f2 := (sub_pos.1 (badL f2)).le
  --> f2 : … ≤ bl 7 (jx r)
  replace f1 := fun c h => badL (Finset.sum_eq_zero_iff.1 f1 c (Finset.mem_range.2 h))
  --> f1 : ∀ c < 10, 0 < ud (rBM (jx r) * oxM a b) … (rBM (jx r) * oyM a b) … (rBM (jx r) * cthM a) … (nu1 c) (nu2 c) (nu3 c)
  rw [Finset.sum_range] at f2
  --> f2 : ∑ i, nu0 ↑i * uu (rBM (jx r) * oxM a b) … (rBM (jx r) * oyM a b) … (rBM (jx r) * cthM a) … (nu1 ↑i) (nu2 ↑i) (nu3 ↑i) (bl 0 (jx r)) (bl 1 (jx r)) (bl 2 (jx r)) (bl 3 (jx r)) ≤ bl 7 (jx r)
  have U : ∑ c : Fin 10, (S.w0 (r^2) * (ZZ c.succ * (1/‖r • om y + RR 0 - RR c.succ‖)) + ZZ c.succ * cv (r • om y + RR 0 - RR c.succ) (S.p0 (r^2) • r • om y)) ≤ bl 7 (jx r) := by
    refine le_trans (Finset.sum_le_sum fun c _ => ?_) f2
    --> c : Fin 10;  x✝ : c ∈ Finset.univ
    --> ⊢ … + … ≤ nu0 ↑c * uu (rBM (jx r) * oxM a b) ((|rBM (jx r)| + rBR (jx r)) * oxR a b + rBR (jx r) * |oxM a b|) (rBM (jx r) * oyM a b) ((|rBM (jx r)| + rBR (jx r)) * oyR a b + rBR (jx r) * |oyM a b|) (rBM (jx r) * cthM a) ((|rBM (jx r)| + rBR (jx r)) * cthR a + rBR (jx r) * |cthM a|) (nu1 ↑c) (nu2 ↑c) (nu3 ↑c) (bl 0 (jx r)) (bl 1 (jx r)) (bl 2 (jx r)) (bl 3 (jx r))
    obtain ⟨n0,n1,n2,n3⟩ := nuc c
    --> n0 : ZZ c.succ = nu0 ↑c;  n1 : (RR c.succ).ofLp 0 - (RR 0).ofLp 0 = nu1 ↑c
    --> n2 : (RR c.succ).ofLp 1 - (RR 0).ofLp 1 = nu2 ↑c;  n3 : (RR c.succ).ofLp 2 - (RR 0).ofLp 2 = nu3 ↑c
    rw [mul_left_comm, ← mul_add, ← n0]
    --> ⊢ ZZ c.succ * (S.w0 (r ^ 2) * (1 / ‖r • om y + RR 0 - RR c.succ‖) + …) ≤ ZZ c.succ * …
    refine mul_le_mul_of_nonneg_left (nuc1 (y := r • om y) (hr.mul (In.mul hth.sin' hal.cos)) (hr.mul (In.mul hth.sin' hal.sin')) (hr.mul hth.cos) (S.blk h').1 (S.blk h').2.1 (f1 c c.2) ?_ ?_ ?_) (ZZp _) <;>
      simp only [PiLp.sub_apply, PiLp.add_apply] <;> linarith only [n1,n2,n3]
  rw [Finset.sum_add_distrib, ← Finset.mul_sum] at U
  --> U : S.w0 (r ^ 2) * ∑ i, ZZ i.succ * (1 / ‖r • om y + RR 0 - RR i.succ‖) + ∑ x, ZZ x.succ * cv (r • om y + RR 0 - RR x.succ) (S.p0 (r ^ 2) • r • om y) ≤ bl 7 (jx r)
  have V : r^2 * Vs r ≤ if rr (ix r) < 0.0000571 then vhi (ix r) else 0 := by
    have hx := (S.cel h').x
    --> hx : In r (xM (ix r)) (xR (ix r))
    have v : _ ≤ vhi (ix r) := In.hi (In.mul (In.mul (In.mul (In.mul hx (In.sub hx (In.c (0.0000571)))) (In.sub hx (In.c (0.0000571)))) (In.add hx (In.c (0.0001142)))) (In.c (4/0.0000571^3)))
    --> v : r * (r - 571e-7) * (r - 571e-7) * (r + 1142e-7) * (4 / 571e-7 ^ 3) ≤ vhi (ix r)
    unfold Vs; split_ifs with p q q
    --> p : r < 571e-7;  q : rr (ix r) < 571e-7
    --> ⊢ r ^ 2 * (8 / r - 8 * (3 * 571e-7 ^ 2 - r ^ 2) / (2 * 571e-7 ^ 3)) ≤ vhi (ix r)
    · refine le_trans (le_of_eq ?_) v; field_simp; /-> ⊢ 8 * (571e-7 ^ 3 * 2 - r * (3 * 571e-7 ^ 2 - r ^ 2)) = 2 * (r - 571e-7) ^ 2 * (r + 1142e-7) * 4 -/ ring
    --> p : r < 571e-7;  q : ¬rr (ix r) < 571e-7
    --> ⊢ r ^ 2 * (8 / r - 8 * (3 * 571e-7 ^ 2 - r ^ 2) / (2 * 571e-7 ^ 3)) ≤ 0
    · exact absurd ((ixc S.F h').1.trans_lt p) q
    --> p : ¬r < 571e-7;  q : rr (ix r) < 571e-7  ⊢ r ^ 2 * 0 ≤ vhi (ix r)
    · refine le_trans ?_ v; rw [mul_zero, mul_assoc r, ← sq]; /-> ⊢ 0 ≤ r * (r - 571e-7) ^ 2 * (r + 1142e-7) * (4 / 571e-7 ^ 3) -/ positivity
    --> p : ¬r < 571e-7;  q : ¬rr (ix r) < 571e-7  ⊢ r ^ 2 * 0 ≤ 0
    · simp
  have c := (S.cel h').c
  --> c : cl0 (ix r) ≤ r ^ 2 * (mu + ee (ix r / 512) - bl 7 (ix r / 512)) - 8 * r * (S.p0 (r ^ 2) + S.w0 (r ^ 2))
  have z : r^2 * cv (r • om y) (S.p0 (r^2) • r • om y) = r * S.p0 (r^2) := by rw [cv, inner_smul_right, real_inner_self_eq_norm_sq, omn y r0.le]; /-> ⊢ r ^ 2 * (S.p0 (r ^ 2) * r ^ 2 / r ^ 3) = r * S.p0 (r ^ 2) -/ field_simp
  have z' : r^2 * (1/r) * S.w0 (r^2) = r * S.w0 (r^2) := by field_simp
  rw [Pot, At, Fin.sum_univ_succ, Fin.sum_univ_succ (n := 10)]
  --> ⊢ cl (ix r) ≤ r ^ 2 * (e (r • om y + RR 0) - (S.w (r • om y + RR 0) - eta) * (ZZ 0 * (1 / ‖r • om y + RR 0 - RR 0‖) + ∑ i, ZZ i.succ * (1 / ‖r • om y + RR 0 - RR i.succ‖)) - (ZZ 0 * cv (r • om y + RR 0 - RR 0) (S.FF (r • om y + RR 0)) + ∑ i, ZZ i.succ * cv (r • om y + RR 0 - RR i.succ) (S.FF (r • om y + RR 0))) - kap * Vs ‖r • om y + RR 0 - RR 0‖)
  simp only [FF, w, e, add_sub_cancel_right, omn y r0.le, h.2, if_true, cl, show ZZ 0 = 8 from rfl, jx] at U ⊢
  --> U : … ≤ bl 7 (ix r / 512)
  --> ⊢ (cl0 (ix r) - kap * if rr (ix r) < 571e-7 then vhi (ix r) else 0) ≤ r ^ 2 * (mu + ee (ix r / 512) - S.w0 (r ^ 2) * (8 * (1 / r) + …) - (8 * cv (r • om y) (S.p0 (r ^ 2) • r • om y) + ∑ x, ZZ x.succ * cv (r • om y + RR 0 - RR x.succ) (S.p0 (r ^ 2) • r • om y)) - kap * Vs r)
  linarith only [c, z, z', mul_le_mul_of_nonneg_left U (sq_nonneg r), mul_le_mul_of_nonneg_left V k0.le]
lemma rays {C : ℝ → ℝ} (cC : Continuous C) (eC : ∀ i < NN, ∀ x ∈ Icc (rr i) (rr (i+1)), Hu (C x) (yC i) (yC (i+1))) {G : ℕ → ℝ → ℝ} (eG : ∀ k, Enc rr NN (G k) (gM k) (gR k))
    (cb : Continuous S.b) (cA : Continuous S.A) (cB : Continuous S.B) :
    (RayOK (rr NN) S.A S.B C K fun k r => r^2 * G k r) ∧ RayOK (rr NN) S.A S.B (fun r => C r + 2*S.b r) 0 G := by
  have cG := fun k => (eG k).s.continuous
  --> cG : ∀ (k : ℕ), Continuous (G k)
  constructor
  --> ⊢ RayOK (rr NN) S.A S.B C K fun k r => r ^ 2 * G k r
  · refine riccati S.F.2.1 S.F.1.1 cA cB cC (by fun_prop) (yy 2) (fun k => yy (4+K+k)) mm (yyN _) (fun _ => yyN _) (by simp [mm, yyN]) fun i l x h P Q N hP hQ hN => ?_
    --> i : ℕ;  l : i < NN;  x : ℝ;  h : x ∈ Icc (rr i) (rr (i + 1));  P : ℝ;  Q : ℕ → ℝ;  N : ℕ → ℕ → ℝ
    --> hP : Hu P (yy 2 i) (yy 2 (i + 1))
    --> hQ : ∀ (k : ℕ), Hu (Q k) (yy (4 + K + k) i) (yy (4 + K + k) (i + 1))
    --> hN : ∀ (k l : ℕ), Hu (N k l) (mm k l i) (mm k l (i + 1))  ⊢ (long)
    obtain ⟨hx,hs,_,_,_,hA,hB,_,_,_⟩ := S.cell l h
    --> hx : In x (xM i) (xR i);  hs : In (x ^ 2) (sM i) (sR i);  p✝ : In (S.p0 (x ^ 2)) (p0M i) (p0R i)
    --> w✝ : In (S.w0 (x ^ 2)) (w0M i) (w0R i);  b✝ : In (S.b x) (cbM i) (cbR i)
    --> hA : In (S.A x) (cAM i) (cAR i);  hB : In (S.B x) (cBM i) (cBR i)
    --> f✝ : In (x * S.p0 (x ^ 2)) (ffM i) (ffR i);  fr✝ : frl i ≤ S.p0 (x ^ 2) + 2 * x ^ 2 * S.p1 (x ^ 2)
    --> c✝ : cl0 i ≤ x ^ 2 * (mu + ee (i / 512) - bl 7 (i / 512)) - 8 * x * (S.p0 (x ^ 2) + S.w0 (x ^ 2))
    --> ⊢ (long)
    have hC := eC i l x h
    --> hC : Hu (C x) (yC i) (yC (i + 1))  ⊢ (long)
    have hg := fun k => (eG k).e i l x h
    --> hg : ∀ (k : ℕ), In (G k x) (gM k i) (gR k i)  ⊢ (long)
    have hG : ∀ k, In (x^2*G k x) (GM k i) (GR k i) := fun k => (In.mul hs (hg k))
    obtain ⟨p,q⟩ := S.F.2.2.2.2.2.2.2.1 i l
    --> p : ∀ a < K + 2, 0 < sg (i / 512) a
    --> q : psd (K + 2) fun a b => m0M i a b - if a = b then (∑ c ∈ Finset.range (K + 2), (m0R i a c + m0R i c a) * sg (i / 512) c) / (2 * sg (i / 512) a) else 0
    --> ⊢ (long)
    refine ipsd (M := m0M i) (R := m0R i) p (fun a b => ?_) q
    --> a b : ℕ
    --> ⊢ In (mat K (S.A x) (S.B x + 2 * P) (C x + P + x * ((yy 2 (i + 1) - yy 2 i) / (rr (i + 1) - rr i)) + 2 * x * ∑ k ∈ Finset.range K, Q k * (x ^ 2 * G k x)) (fun k => 2 * Q k) (fun k => 2 * (Q k + x * ((yy (4 + K + k) (i + 1) - yy (4 + K + k) i) / (rr (i + 1) - rr i))) + ∑ l ∈ Finset.range K, (N k l + N l k) * (x ^ 2 * G l x)) (fun k l => (mm k l (i + 1) - mm k l i) / (rr (i + 1) - rr i)) a b) (m0M i a b) (m0R i a b)
    unfold mat m0M m0R
    exact (In.ite (In.ite (In.c (_)) (In.ite (In.add (In.mul (In.c (2)) (In.add (hQ a) (In.mul hx (In.c (sl (4+K+a) i))))) (In.sum K fun l => (In.mul (In.add (hN a l) (hN l a)) (hG l)))) (In.mul (In.c (2)) (hQ a)))) (In.ite (In.c 0) (In.ite (In.ite (In.add (In.add (In.add hC hP) (In.mul hx (In.c (sl 2 i)))) (In.mul (In.mul (In.c (2)) hx) (In.sum K fun k => (In.mul (hQ k) (hG k))))) (In.add hB (In.mul (In.c (2)) hP))) (In.ite (In.c 0) hA))))
  --> ⊢ RayOK (rr NN) S.A S.B (fun r => C r + 2 * S.b r) 0 G
  · refine riccati S.F.2.1 S.F.1.1 cA cB (by fun_prop) cG (yy 3) yy mm (yyN _) yyN (by simp [mm, yyN]) fun i l x h P Q N hP hQ hN z => ?_
    --> i : ℕ;  l : i < NN;  x : ℝ;  h : x ∈ Icc (rr i) (rr (i + 1));  P : ℝ;  Q : ℕ → ℝ;  N : ℕ → ℕ → ℝ
    --> hP : Hu P (yy 3 i) (yy 3 (i + 1));  hQ : ∀ (k : ℕ), Hu (Q k) (yy k i) (yy k (i + 1))
    --> hN : ∀ (k l : ℕ), Hu (N k l) (mm k l i) (mm k l (i + 1));  z : ℕ → ℝ  ⊢ (long)
    obtain ⟨hx,hs,_,_,hb,hA,hB,_,_,_⟩ := S.cell l h
    --> hx : In x (xM i) (xR i);  hs : In (x ^ 2) (sM i) (sR i);  p✝ : In (S.p0 (x ^ 2)) (p0M i) (p0R i)
    --> w✝ : In (S.w0 (x ^ 2)) (w0M i) (w0R i);  hb : In (S.b x) (cbM i) (cbR i)
    --> hA : In (S.A x) (cAM i) (cAR i);  hB : In (S.B x) (cBM i) (cBR i)
    --> f✝ : In (x * S.p0 (x ^ 2)) (ffM i) (ffR i);  fr✝ : frl i ≤ S.p0 (x ^ 2) + 2 * x ^ 2 * S.p1 (x ^ 2)
    --> c✝ : cl0 i ≤ x ^ 2 * (mu + ee (i / 512) - bl 7 (i / 512)) - 8 * x * (S.p0 (x ^ 2) + S.w0 (x ^ 2))
    --> ⊢ (long)
    have hC := eC i l x h
    --> hC : Hu (C x) (yC i) (yC (i + 1))  ⊢ (long)
    obtain ⟨p,q⟩ := S.F.2.2.2.2.2.2.1 i l
    --> p : 0 < cAM i - cAR i;  q : (|b1M i| + b1R i) ^ 2 ≤ 4 * (cAM i - cAR i) * c1 i  ⊢ (long)
    have b : In _ (b1M i) (b1R i) := (In.add hB (In.mul (In.c (2)) hP))
    --> b : In (S.B x + 2 * P) (b1M i) (b1R i)  ⊢ (long)
    have c : c1 i ≤ _ := In.lo (In.add (In.add (In.add hC (In.mul (In.c (2)) hb)) hP) (In.mul hx (In.c (sl 3 i))))
    --> c : c1 i ≤ C x + 2 * S.b x + P + x * sl 3 i  ⊢ (long)
    replace q := (pow_le_pow_left₀ (abs_nonneg _) b.ab 2).trans q
    --> q : |S.B x + 2 * P| ^ 2 ≤ 4 * (cAM i - cAR i) * c1 i  ⊢ (long)
    rw [sq_abs] at q
    --> q : (S.B x + 2 * P) ^ 2 ≤ 4 * (cAM i - cAR i) * c1 i  ⊢ (long)
    have : 0 ≤ (cAM i - cAR i)*z 1^2 + (S.B x+2*P)*z 0*z 1 + c1 i*z 0^2 := nonneg_of_mul_nonneg_right
      (by linarith only [mul_le_mul_of_nonneg_left q (sq_nonneg (z 0)), sq_nonneg (2*(cAM i - cAR i)*z 1 + (S.B x+2*P)*z 0)]) p
    simp [Finset.sum_range_succ, mat]
    --> ⊢ 0 ≤ z 0 * (C x + 2 * S.b x + P + x * ((yy 3 (i + 1) - yy 3 i) / (rr (i + 1) - rr i))) * z 0 + z 0 * (S.B x + 2 * P) * z 1 + z 1 * S.A x * z 1
    unfold sl at c
    --> c : c1 i ≤ C x + 2 * S.b x + P + x * ((yy 3 (i + 1) - yy 3 i) / (rr (i + 1) - rr i))
    linarith only [this, mul_le_mul_of_nonneg_left c (sq_nonneg (z 0)), mul_le_mul_of_nonneg_left hA.lo (sq_nonneg (z 1))]
lemma two (x : Cf) (d : ∀ i j, i ≠ j → x i ≠ x j) : ∑ i, e (x i) ≤ 34*mu + (∑ m ∈ Finset.range NH, vv m^2)/2 + ∑ i, ∑ j, (1/2 * cv (x i - x j) (S.FF (x i) - S.FF (x j)) + S.w (x i) * (1/‖x i - x j‖)) := by
  have un : ∀ y : Space, ∃ u : Space, ‖u‖ = 1 ∧ ‖y‖ • u = y := fun y => by
    --> y : Space  ⊢ ∃ u, ‖u‖ = 1 ∧ ‖y‖ • u = y
    by_cases h : y = 0
    --> h : y = 0
    · exact ⟨_, omn 0 zero_le_one, by simp [h]⟩
    --> h : ¬y = 0
    · exact ⟨‖y‖⁻¹ • y, by simp [norm_smul, h], by simp [h]⟩
  choose u n eu using fun i => un (x i - RR 0)
  --> u : Fin 34 → Space;  n : ∀ (i : Fin 34), ‖u i‖ = 1
  --> eu : ∀ (i : Fin 34), ‖x i - RR 0‖ • u i = x i - RR 0
  have := screen u n NH (fun l m i => H l m ‖x i - RR 0‖) vv (fun i j => 1/2 * cv (x i - x j) (S.FF (x i) - S.FF (x j)) + S.w (x i) * (1/‖x i - x j‖)) (by simp [cv]) fun i j k => by
    --> i j : Fin 34;  k : i ≠ j
    --> ⊢ ∑ l ∈ Finset.range 5, (∑ m ∈ Finset.range NH, H l m ‖x i - RR 0‖ * H l m ‖x j - RR 0‖) * Lg l ⟪u i, u j⟫ ≤ … + S.w (x i) * (1 / ‖x i - x j‖) + (1 / 2 * cv (x j - x i) (S.FF (x j) - S.FF (x i)) + S.w (x j) * (1 / ‖x j - x i‖))
    refine (S.pair (norm_nonneg _) (norm_nonneg _) (n i) (n j) (by simpa [eu, sub_eq_zero] using d i j k)).trans_eq ?_
    --> ⊢ S.ker ‖x i - RR 0‖ ‖x j - RR 0‖ (u i) (u j) = …
    rw [cvs (x j), norm_sub_rev (x j) (x i)]
    --> ⊢ … = … + (1 / 2 * cv (x i - x j) (S.FF (x i) - S.FF (x j)) + S.w (x j) * (1 / ‖x i - x j‖))
    simp only [ker, eu, sub_sub_sub_cancel_right, FF, w]; ring
  --> this : ∑ i, (∑ m ∈ Finset.range NH, vv m * H 0 m ‖x i - RR 0‖ - (∑ l ∈ Finset.range 5, ∑ m ∈ Finset.range NH, H l m ‖x i - RR 0‖ * H l m ‖x i - RR 0‖) / 2) ≤ (∑ m ∈ Finset.range NH, vv m ^ 2) / 2 + ∑ i, ∑ j, (1 / 2 * cv (x i - x j) (S.FF (x i) - S.FF (x j)) + S.w (x i) * (1 / ‖x i - x j‖))
  rw [add_assoc]
  --> ⊢ ∑ i, e (x i) ≤ 34 * mu + (… + …)
  unfold e; rw [Finset.sum_add_distrib]
  --> ⊢ (∑ x, mu + ∑ x_1, if ‖x x_1 - RR 0‖ < rr NN then ee (jx ‖x x_1 - RR 0‖) else 0) ≤ …
  refine add_le_add (by simp) (le_trans (Finset.sum_le_sum fun i _ => ?_) this)
  --> i : Fin 34;  x✝ : i ∈ Finset.univ
  --> ⊢ (if ‖x i - RR 0‖ < rr NN then ee (jx ‖x i - RR 0‖) else 0) ≤ ∑ m ∈ Finset.range NH, vv m * H 0 m ‖x i - RR 0‖ - (∑ l ∈ Finset.range 5, ∑ m ∈ Finset.range NH, H l m ‖x i - RR 0‖ * H l m ‖x i - RR 0‖) / 2
  split_ifs with h <;> simp [H, h, ee, kk]
include S in
theorem bound : 0 ≤ quantity ∧ quantity ≤ 0.000016147340 := by
  obtain ⟨r0,_,R1,e0,m0,k0,_⟩ := S.F.1
  --> r0 : rr 0 = 0;  left✝ : 0 < NB;  R1 : rr NN < 2.6;  e0 : 0 < eta;  m0 : 0 < mu;  k0 : 0 < kap
  --> right✝ : th 0 ≤ 0 ∧ π ≤ th 40 ∧ al 0 ≤ -π ∧ π ≤ al 200
  have R0 := rrp S.F le_rfl
  --> R0 : 0 ≤ rr NN
  obtain ⟨C,sC,_,eC⟩ := interp' S.F.2.1 yC
  --> C : ℝ → ℝ;  sC : Sm C;  left✝ : ∀ (x : ℝ), rr NN ≤ x → C x = yC NN
  --> eC : ∀ i < NN, ∀ x ∈ Icc (rr i) (rr (i + 1)), Hu (C x) (yC i) (yC (i + 1))
  choose G eG using fun k => (interp S.F.2.1 (yy (4+k)) (yyN _) : ∃ f, Enc rr NN f (gM k) (gR k))
  --> G : ℕ → ℝ → ℝ
  --> eG : ∀ (k : ℕ), Enc rr NN (G k) (fun i => (yy (4 + k) i + yy (4 + k) (i + 1)) / 2) fun i => |yy (4 + k) i - yy (4 + k) (i + 1)| / 2
  have cG := fun k => (eG k).s.continuous
  --> cG : ∀ (k : ℕ), Continuous (G k)
  have c0 := S.e0.s.continuous; have c1 := S.e1.s.continuous; have c2 := S.e2.s.continuous; have c3 := S.f0.s.continuous; have c4 := S.f1.s.continuous
  --> c0 : Continuous S.p0;  c1 : Continuous S.p1;  c2 : Continuous S.p2;  c3 : Continuous S.w0
  --> c4 : Continuous S.w1
  have s1 : Sm fun y : Space => y - RR 0 := contDiff_id.sub contDiff_const
  have s2 := s1.norm_sq ℝ
  --> s2 : ContDiff ℝ ↑⊤ fun x => ‖x - RR 0‖ ^ 2
  have sw : Sm S.w := (S.f0.s.comp s2).add contDiff_const
  have cs : ∀ {E : Type} [Zero E] {f : Space → E}, (∀ y, rr NN ≤ ‖y - RR 0‖ → f y = 0) → HasCompactSupport f := fun h =>
    .intro (isCompact_closedBall (RR 0) (rr NN)) fun y k => h y (not_le.1 (mt mem_closedBall_iff_norm.2 k)).le
  refine master (F := S.FF) (n := S.n) (w := S.w) (m := S.m) (e := e) (K := K) (G := fun k y => G k ‖y - RR 0‖) ((S.e0.s.comp s2).smul s1) (cs fun y h => by simp [FF, S.out h]) ?_
    (((contDiff_const.mul (S.e0.s.comp s2)).add ((contDiff_const.mul s2).mul (S.e1.s.comp s2))).add sw) (by unfold n; fun_prop) ?_
    (cs fun y h => by simp [m, w, S.out h]) (cs fun y h => by simp [n, S.out h]) sw.continuous (fun y => S.wp (norm_nonneg _)) (cs fun y h => by simp [w, S.out h]) ?_ ?_ ?_ e0.le k0 (by norm_num)
    (by fun_prop) (fun k _ => cs fun y h => (eG k).z _ h) ?_ S.two ?_
  --> ⊢ ∀ (b : Fin 11), S.FF (RR b) = 0
  · intro b
    --> b : Fin 11
    refine Fin.cases (by simp [FF]) (fun b => ?_) b
    --> b : Fin 10  ⊢ S.FF (RR b.succ) = 0
    have : 2.6 ≤ ‖RR b.succ - RR 0‖ := by
      refine le_of_sq_le_sq ?_ (norm_nonneg _)
      --> ⊢ 2.6 ^ 2 ≤ ‖RR b.succ - RR 0‖ ^ 2
      rw [no3]; /-> ⊢ 2.6 ^ 2 ≤ (RR b.succ - RR 0).ofLp 0 ^ 2 + (RR b.succ - RR 0).ofLp 1 ^ 2 + (RR b.succ - RR 0).ofLp 2 ^ 2 -/ fin_cases b <;> simp [RR] <;> norm_num
    simp [FF, S.out (R1.le.trans this)]
  --> ⊢ ∀ (y : Space), HasFDerivAt S.m ((innerSL ℝ) (S.n y)) y
  · intro y
    --> y : Space
    have := ((((S.d0 _).comp_hasFDerivAt y (dq y)).const_mul 3).add (((dq y).const_mul 2).mul ((S.d1 _).comp_hasFDerivAt y (dq y)))).add (((S.dw _).comp_hasFDerivAt y (dq y)).add_const eta)
    refine this.congr_fderiv ?_
    --> ⊢ 3 • S.p1 (‖y - RR 0‖ ^ 2) • 2 • (innerSL ℝ) (y - RR 0) + ((2 * ‖y - RR 0‖ ^ 2) • S.p2 (‖y - RR 0‖ ^ 2) • 2 • (innerSL ℝ) (y - RR 0) + (S.p1 ∘ fun y => ‖y - RR 0‖ ^ 2) y • 2 • 2 • (innerSL ℝ) (y - RR 0)) + S.w1 (‖y - RR 0‖ ^ 2) • 2 • (innerSL ℝ) (y - RR 0) = (innerSL ℝ) (S.n y)
    ext v; simp [n]; /-> v : Space  ⊢ 3 * (S.p1 (‖y - RR 0‖ ^ 2) * (2 * (⟪y, v⟫ - ⟪RR 0, v⟫))) + (2 * ‖y - RR 0‖ ^ 2 * (S.p2 (‖y - RR 0‖ ^ 2) * (2 * (⟪y, v⟫ - ⟪RR 0, v⟫))) + S.p1 (‖y - RR 0‖ ^ 2) * (2 * (2 * (⟪y, v⟫ - ⟪RR 0, v⟫)))) + S.w1 (‖y - RR 0‖ ^ 2) * (2 * (⟪y, v⟫ - ⟪RR 0, v⟫)) = 2 * (5 * S.p1 (‖y - RR 0‖ ^ 2) + 2 * ‖y - RR 0‖ ^ 2 * S.p2 (‖y - RR 0‖ ^ 2) + S.w1 (‖y - RR 0‖ ^ 2)) * (⟪y, v⟫ - ⟪RR 0, v⟫) -/ ring
  --> ⊢ ∀ (y : Space), S.m y = tr3 (fderiv ℝ S.FF y) + S.w y
  · intro y; simp only [tr3, dF, m]
    --> y : Space
    --> ⊢ 3 * S.p0 (‖y - RR 0‖ ^ 2) + 2 * ‖y - RR 0‖ ^ 2 * S.p1 (‖y - RR 0‖ ^ 2) + S.w y = ∑ x, (S.p0 (‖y - RR 0‖ ^ 2) • EuclideanSpace.single x 1 + (S.p1 (‖y - RR 0‖ ^ 2) * (2 * ⟪y - RR 0, EuclideanSpace.single x 1⟫)) • (y - RR 0)).ofLp x + S.w y
    generalize y - RR 0 = z
    --> z : Space
    --> ⊢ 3 * S.p0 (‖z‖ ^ 2) + 2 * ‖z‖ ^ 2 * S.p1 (‖z‖ ^ 2) + S.w y = ∑ x, (S.p0 (‖z‖ ^ 2) • EuclideanSpace.single x 1 + (S.p1 (‖z‖ ^ 2) * (2 * ⟪z, EuclideanSpace.single x 1⟫)) • z).ofLp x + S.w y
    simp [Fin.sum_univ_three, in3, no3]; ring
  --> ⊢ Measurable e
  · exact measurable_const.add (Measurable.ite (measurableSet_lt (by fun_prop) (by fun_prop)) ((measurable_from_nat (f := ee)).comp (jxm.measurable.comp (by fun_prop))) measurable_const)
  --> ⊢ ∃ B, ∀ (y : Space), |e y| ≤ B
  · refine ⟨|mu| + ∑ j ∈ Finset.range NB, |ee j|, fun y => (abs_add_le _ _).trans (add_le_add le_rfl ?_)⟩
    --> y : Space  ⊢ |if ‖y - RR 0‖ < rr NN then ee (jx ‖y - RR 0‖) else 0| ≤ ∑ j ∈ Finset.range NB, |ee j|
    split_ifs
    --> h✝ : ‖y - RR 0‖ < rr NN  ⊢ |ee (jx ‖y - RR 0‖)| ≤ ∑ j ∈ Finset.range NB, |ee j|
    · exact Finset.single_le_sum (f := fun j => |ee j|) (fun _ _ => abs_nonneg _) (Finset.mem_range.2 (jxl S.F _))
    --> h✝ : ¬‖y - RR 0‖ < rr NN  ⊢ |0| ≤ ∑ j ∈ Finset.range NB, |ee j|
    · rw [abs_zero]; /-> ⊢ 0 ≤ ∑ j ∈ Finset.range NB, |ee j| -/ positivity
  --> ⊢ ∀ (u : Space → ℝ) (g : Space → Space), T1 u g → Integrable (fun y => OB S.FF S.n S.w e eta kap y (u y) (g y)) volume → 0 ≤ (∫ (y : Space), OB S.FF S.n S.w e eta kap y (u y) (g y)) + (4 * π)⁻¹ * ∑ k ∈ Finset.range K, (∫ (y : Space), G k ‖y - RR 0‖ * u y) ^ 2
  · intro u g h I
    --> u : Space → ℝ;  g : Space → Space;  h : T1 u g
    --> I : Integrable (fun y => OB S.FF S.n S.w e eta kap y (u y) (g y)) volume
    have cb : Continuous S.b := by unfold b; /-> ⊢ Continuous fun r => S.p0 (r ^ 2) + 0.5 * S.w0 (r ^ 2) + eta / 4 -/ fun_prop
    have cA : Continuous S.A := by unfold A; /-> ⊢ Continuous fun r => S.b r + 2 * r ^ 2 * S.p1 (r ^ 2) -/ fun_prop
    have cB : Continuous S.B := by unfold B; /-> ⊢ Continuous fun r => r ^ 2 * (5 * S.p1 (r ^ 2) + 2 * r ^ 2 * S.p2 (r ^ 2) + S.w1 (r ^ 2)) -/ fun_prop
    obtain ⟨a0,a1⟩ := S.rays sC.continuous eC eG cb cA cB
    --> a0 : RayOK (rr NN) S.A S.B C K fun k r => r ^ 2 * G k r
    --> a1 : RayOK (rr NN) S.A S.B (fun r => C r + 2 * S.b r) 0 G
    have := one (h.shift (RR 0)) R0 cA cB sC.continuous cb cG (fun k _ => (eG k).z)
      (fun r h => (S.F.2.2.2.2.1 _ (ixl S.F r)).2.2.trans (S.cel (Ioo_subset_Icc_self h)).b.lo) a0 a1 (I.comp_add_right (RR 0)) ?_ ?_
    --> this : 0 ≤ (∫ (x : Space), OB S.FF S.n S.w e eta kap (x + RR 0) (u (x + RR 0)) (g (x + RR 0))) + (4 * π)⁻¹ * ∑ k ∈ Finset.range K, (∫ (x : Space), G k ‖x‖ * u (x + RR 0)) ^ 2
    · have t := fun k => integral_add_right_eq_self (μ := volume) (fun y => G k ‖y - RR 0‖ * u y) (RR 0)
      --> t : ∀ (k : ℕ), ∫ (x : Space), G k ‖x + RR 0 - RR 0‖ * u (x + RR 0) = ∫ (x : Space), G k ‖x - RR 0‖ * u x
      simp only [← t, add_sub_cancel_right]
      --> ⊢ 0 ≤ … + (4 * π)⁻¹ * ∑ x ∈ Finset.range K, (∫ (x_1 : Space), G x ‖x_1‖ * u (x_1 + RR 0)) ^ 2
      rwa [← integral_add_right_eq_self _ (RR 0)]
    --> ⊢ ∀ (x : Space), rr NN ≤ ‖x‖ → 0 ≤ OB S.FF S.n S.w e eta kap (x + RR 0) (u (x + RR 0)) (g (x + RR 0))
    · intro x k
      --> x : Space;  k : rr NN ≤ ‖x‖
      have v : Vs ‖x‖ = 0 := if_neg (S.F.2.2.2.2.2.2.2.2.2.2.1.trans k).not_gt
      simp [OB, dF, Pot, FF, w, n, e, S.out k, k.not_gt, v, cv]
      --> ⊢ 0 ≤ (eta / 2 - eta / 4) * ‖g (x + RR 0)‖ ^ 2 + mu * u (x + RR 0) ^ 2
      nlinarith only [mul_nonneg e0.le (sq_nonneg ‖g (x+RR 0)‖), mul_nonneg m0.le (sq_nonneg (u (x+RR 0)))]
    --> ⊢ ∀ r ∈ Ioo 0 (rr NN), ∀ y ∈ S2.K, ∀ (x : Space), x = r • om y → (S.A r - S.b r) * ⟪g (x + RR 0), x⟫ ^ 2 + S.b r * r ^ 2 * ‖g (x + RR 0)‖ ^ 2 + S.B r * u (x + RR 0) * ⟪g (x + RR 0), x⟫ + C r * u (x + RR 0) ^ 2 ≤ r ^ 2 * OB S.FF S.n S.w e eta kap (x + RR 0) (u (x + RR 0)) (g (x + RR 0))
    · intro r hr y hy x ex
      --> r : ℝ;  hr : r ∈ Ioo 0 (rr NN);  y : ℝ × ℝ;  hy : y ∈ S2.K;  x : Space;  ex : x = r • om y
      have p := S.pot hr hy
      --> p : cl (ix r) ≤ r ^ 2 * Pot S.FF S.w e eta kap (r • om y + RR 0)
      have nx := omn y hr.1.le
      --> nx : ‖r • om y‖ = r
      rw [← ex] at p nx
      --> p : cl (ix r) ≤ r ^ 2 * Pot S.FF S.w e eta kap (x + RR 0);  nx : ‖x‖ = r
      have l := ixl S.F r
      --> l : ix r < NN
      have c := (eC _ l r (ixc S.F (Ioo_subset_Icc_self hr))).hi
      --> c : C r ≤ (yC (ix r) + yC (ix r + 1)) / 2 + |yC (ix r) - yC (ix r + 1)| / 2
      have y0 : yC (ix r) ≤ cl (ix r) := by simp [yC, l]
      have y1 : yC (ix r+1) ≤ cl (ix r) := by unfold yC; /-> ⊢ (if ix r + 1 < NN then min (cl (ix r + 1 - 1)) (cl (ix r + 1)) else cl (ix r + 1 - 1)) ≤ cl (ix r) -/ split_ifs <;> simp
      have q : C r ≤ cl (ix r) := by rcases abs_cases (yC (ix r) - yC (ix r+1)) with k | k <;> linarith only [k.1,c,y0,y1]
      have := mul_le_mul_of_nonneg_left (q.trans p) (sq_nonneg (u (x+RR 0)))
      --> this : u (x + RR 0) ^ 2 * C r ≤ u (x + RR 0) ^ 2 * (r ^ 2 * Pot S.FF S.w e eta kap (x + RR 0))
      simp only [OB, dF, n, add_sub_cancel_right, nx, inner_add_right, inner_smul_right, real_inner_self_eq_norm_sq, real_inner_comm x, A, B, b]
      rw [w, add_sub_cancel_right, nx]
      linarith only [this]
  --> ⊢ 34 * mu + (∑ m ∈ Finset.range NH, vv m ^ 2) / 2 + 39304 * eta + (4 * π)⁻¹ * ∑ k ∈ Finset.range K, 2 * ∫ (y : Space), G k ‖y - RR 0‖ ^ 2 ≤ kap * 16147340e-12
  · refine le_trans (add_le_add le_rfl ?_) S.F.2.2.2.2.2.1
    --> ⊢ … ≤ ∑ k ∈ Finset.range K, 2 * ∑ i ∈ Finset.range NN, (rr (i + 1) - rr i) * (ss (i + 1) * (|gM k i| + gR k i) ^ 2)
    rw [Finset.mul_sum]; refine Finset.sum_le_sum fun k _ => ?_
    --> k : ℕ;  x✝ : k ∈ Finset.range K  ⊢ (4 * π)⁻¹ * (2 * ∫ (y : Space), G k ‖y - RR 0‖ ^ 2) ≤ …
    have := sphe (g := fun r => G k r^2) (u := fun _ => 1) (by fun_prop) continuous_const R0 fun r h => by simp [(eG k).z r h]
    --> this : ∫ (x : Space), G k ‖x‖ ^ 2 * 1 = 4 * π * ∫ (r : ℝ) in 0..rr NN, r ^ 2 * G k r ^ 2 * S2.I fun y => 1
    simp only [S2c, mul_one] at this
    --> this : ∫ (x : Space), G k ‖x‖ ^ 2 = 4 * π * ∫ (r : ℝ) in 0..rr NN, r ^ 2 * G k r ^ 2
    rw [integral_sub_right_eq_self (fun y : Space => G k ‖y‖^2), this, mul_left_comm, inv_mul_cancel_left₀ (by positivity)]
    --> ⊢ 2 * ∫ (r : ℝ) in 0..rr NN, r ^ 2 * G k r ^ 2 ≤ …
    refine mul_le_mul_of_nonneg_left ?_ zero_le_two
    --> ⊢ ∫ (r : ℝ) in 0..rr NN, r ^ 2 * G k r ^ 2 ≤ ∑ i ∈ Finset.range NN, (rr (i + 1) - rr i) * (ss (i + 1) * (|gM k i| + gR k i) ^ 2)
    rw [← r0, ← intervalIntegral.sum_integral_adjacent_intervals fun _ _ => Continuous.intervalIntegrable (by fun_prop) _ _]
    --> ⊢ ∑ k_1 ∈ Finset.range NN, ∫ (x : ℝ) in rr k_1..rr (k_1 + 1), x ^ 2 * G k x ^ 2 ≤ …
    refine Finset.sum_le_sum fun i l => ?_
    --> i : ℕ;  l : i ∈ Finset.range NN  ⊢ ∫ (x : ℝ) in rr i..rr (i + 1), x ^ 2 * G k x ^ 2 ≤ …
    rw [Finset.mem_range] at l
    --> l : i < NN
    refine le_trans ?_ (intervalIntegral.integral_const (E := ℝ) _).le
    --> ⊢ … ≤ ∫ (x : ℝ) in rr i..rr (i + 1), ss (i + 1) * (|gM k i| + gR k i) ^ 2
    refine intervalIntegral.integral_mono_on (S.F.2.1 i l).le (Continuous.intervalIntegrable (by fun_prop) _ _) intervalIntegrable_const fun x h => ?_
    --> x : ℝ;  h : x ∈ Icc (rr i) (rr (i + 1))  ⊢ x ^ 2 * G k x ^ 2 ≤ ss (i + 1) * (|gM k i| + gR k i) ^ 2
    rw [← sq_abs (G k x)]
    --> ⊢ x ^ 2 * |G k x| ^ 2 ≤ ss (i + 1) * (|gM k i| + gR k i) ^ 2
    exact mul_le_mul (pow_le_pow_left₀ ((rrp S.F l.le).trans h.1) h.2 2) (pow_le_pow_left₀ (abs_nonneg _) ((eG k).e i l x h).ab 2) (sq_nonneg _) (sq_nonneg _)
end Ce
end
theorem main : Facts → Claim (0) ∧ ¬Claim (0.00001614734001) := by
  intro F
  --> F : Facts
  obtain ⟨S⟩ := mkCe F
  --> S : Ce
  exact ⟨S.bound.1, fun h => absurd (le_trans h S.bound.2) (by norm_num)⟩

end
```
